# Confined CH₂B₂: bounds proved in Lean

## Problem

I want rigorous lower and upper bounds on the ground-state energy of the molecule CH₂B₂ (SMILES B=C=B) under confinement, in hartree. A hard wall, on which the wave function vanishes, keeps the electrons inside an endless tube of radius 2.2 bohr about the z axis. Otherwise the Hamiltonian is the nonrelativistic Coulomb one, with fixed point nuclei, and the energy includes their repulsion. The Lean file below gives their positions in bohr.

## Result

The exact value is between -97.37607 and -84.7436. The bounds differ by 13% of the size of the lower one.

## The claim in Lean 4

```lean
import Mathlib

open MeasureTheory

abbrev Space := EuclideanSpace ℝ (Fin 3)

/-- `N` quantum particles: their masses, their potential energy, and a condition on their wave function. -/
structure Particles (N : ℕ) where
  mass : Fin N → ℝ
  potential : (Fin N → Space) → ℝ
  Allowed : ((Fin N → Space) → ℝ) → Prop

def Particles.IsState {N : ℕ} (S : Particles N) (ψ : (Fin N → Space) → ℝ) : Prop :=
  ContDiff ℝ (⊤ : ℕ∞) ψ ∧ HasCompactSupport ψ ∧ S.Allowed ψ ∧ ∫ x, ψ x ^ 2 = 1

noncomputable def kinetic {N : ℕ} (mass : Fin N → ℝ) (ψ : (Fin N → Space) → ℝ)
    (x : Fin N → Space) : ℝ :=
  ∑ i, ∑ k, fderiv ℝ ψ x (Pi.single i (EuclideanSpace.single k 1)) ^ 2 / (2 * mass i)

noncomputable def Particles.energy {N : ℕ} (S : Particles N) (ψ : (Fin N → Space) → ℝ) : ℝ :=
  ∫ x, (kinetic S.mass ψ x + S.potential x * ψ x ^ 2)

noncomputable def Particles.groundEnergy {N : ℕ} (S : Particles N) : ℝ :=
  sInf (S.energy '' {ψ | S.IsState ψ})

/-- The Pauli principle for electrons, of which the first `up` have spin up and the rest spin down. -/
def Pauli {N : ℕ} (up : ℕ) (ψ : (Fin N → Space) → ℝ) : Prop :=
  ∀ i j : Fin N, i ≠ j → (i.val < up ↔ j.val < up) → ∀ x, ψ (x ∘ Equiv.swap i j) = -ψ x

/-- The Coulomb energy of electrons at `x`, among nuclei given as (charge, position). -/
noncomputable def coulomb {N : ℕ} (nuclei : List (ℝ × Space)) (x : Fin N → Space) : ℝ :=
  ∑ i, ((∑ j ∈ Finset.Iio i, 1 / ‖x i - x j‖) - (nuclei.map fun n => n.1 / ‖x i - n.2‖).sum)

/-- The Coulomb repulsion of the nuclei, with each pair counted once. -/
noncomputable def nuclearRepulsion : List (ℝ × Space) → ℝ
  | [] => 0
  | n :: rest => (rest.map fun m => n.1 * m.1 / ‖n.2 - m.2‖).sum + nuclearRepulsion rest

/-- `N` electrons, `up` of them with spin up, among fixed nuclei. -/
noncomputable def molecule (N up : ℕ) (nuclei : List (ℝ × Space)) : Particles N where
  mass _ := 1
  potential x := coulomb nuclei x + nuclearRepulsion nuclei
  Allowed := Pauli up

/-- The same particles, with a further condition on their wave function. -/
def Particles.restrict {N : ℕ} (S : Particles N) (P : ((Fin N → Space) → ℝ) → Prop) : Particles N :=
  { S with Allowed := fun ψ => S.Allowed ψ ∧ P ψ }

/-- The same particles, with `V` added to their potential energy. -/
def Particles.perturb {N : ℕ} (S : Particles N) (V : (Fin N → Space) → ℝ) : Particles N :=
  { S with potential := fun x => S.potential x + V x }

/-- The energy levels, by the min-max principle. They are counted from 0, with multiplicity. -/
noncomputable def Particles.level {N : ℕ} (S : Particles N) (k : ℕ) : ℝ :=
  sInf {E | ∃ ψ : Fin (k + 1) → (Fin N → Space) → ℝ, ∀ c : Fin (k + 1) → ℝ, ∑ a, c a ^ 2 = 1 →
    S.IsState (∑ a, c a • ψ a) ∧ S.energy (∑ a, c a • ψ a) ≤ E}

noncomputable def mean {N : ℕ} (f ψ : (Fin N → Space) → ℝ) : ℝ :=
  ∫ x, f x * ψ x ^ 2

/-- The value of `A` in the ground state, or its least value if there are several: the lower limit of
`A ψ` as the energy of `ψ` tends to the lowest. -/
noncomputable def Particles.groundValue {N : ℕ} (S : Particles N) (A : ((Fin N → Space) → ℝ) → ℝ) : ℝ :=
  sSup {a | ∃ ε > 0, ∀ ψ, S.IsState ψ → S.energy ψ ≤ S.groundEnergy + ε → a ≤ A ψ}

/-- The same particles, kept inside `region` by a hard wall. -/
def Particles.confine {N : ℕ} (S : Particles N) (region : Set Space) : Particles N :=
  S.restrict fun ψ => ∀ x, ψ x ≠ 0 → ∀ i, x i ∈ region

noncomputable def nuclei : List (ℝ × Space) :=
  [(5, !₂[0, 0, -2.57]), (6, !₂[0, 0, 0]), (5, !₂[0, 0, 2.57]),
   (1, !₂[0, 0, -4.794]), (1, !₂[0, 0, 4.794])]

def region : Set Space :=
  {r | r 0 ^ 2 + r 1 ^ 2 < 2.2 ^ 2}

noncomputable def quantity : ℝ :=
  ((molecule 18 9 nuclei).confine region).groundEnergy

def Claim (bound : ℝ) : Prop :=
  bound ≤ quantity
```

## Numerical facts

These assertions were checked in ball arithmetic. The proof assumes them, as the proposition `Facts` about exact real numbers, with their definitions in the namespace `Numerics`. A body of `...` stands for an array in the certificate.

```python
# Left out here: 69 repetitive lines, which define qm_gauss_derivative, qm_gauss_coefficient, qm_boys_down, qm_hermite_coulomb, qm_expansion, qm_product, qm_overlap, qm_slopes, qm_triple, nz, nq, rg and more.

def wid(j: Nat, i: Nat) -> Real: ...
def tau(j: Nat, i: Nat) -> Real: ...
def ell(m: Nat, k: Nat, j: Nat, i: Nat) -> Real: ...
def sch(m: Nat, j: Nat, i: Nat) -> Real: ...
def mu() -> Real: ...
def nZ(a: Nat) -> Real:
    return real(5) if a==0 else real(6) if a==1 else real(5) if a==2 else real(1)
def nP(a: Nat) -> Real:
    return -2.57 if a==0 else real(0) if a==1 else 2.57 if a==2 else -4.794 if a==3 else 4.794
def nX(a: Nat, k: Nat) -> Real:
    return nP(a) if k==2 else real(0)
def enuc() -> Real:
    return sum(nZ(a)*nZ(b)/sqrt(sum((nX(a,k)-nX(b,k))**2 for k in range(3))) for a in range(5) for b in range(a))
def sm(i: Nat) -> Real:
    return (rg(i)**2+rg(i+1)**2)/2
def zm(j: Nat) -> Real:
    return (zg(j)+zg(j+1))/2
def mr(i: Nat) -> Real:
    return (rg(i+1)**2-rg(i)**2)/2
def mz(j: Nat) -> Real:
    return zg(j+1)-zg(j)
def tang(s: Real, d: Real, x: Real) -> Real:
    return 2*s/sqrt(pi)*(boys(0,s**2*d)-boys(1,s**2*d)*(s**2*x-s**2*d))
def chord(l: Real, u: Real, x: Real) -> Real:
    return 100000 if l<0.0000000001 else (l+sqrt(l)*sqrt(u)+u-x)/(sqrt(l)*sqrt(u)*(sqrt(l)+sqrt(u)))
def pot(j: Nat, i: Nat, s: Real, z: Real) -> Real:
    return sum(cq(a)*tang(1/sqrt(wid(j,i)+cv(a)),sm(i)+(zm(j)-cp(a))**2,s+(z-cp(a))**2) for a in range(nq()))-sum(nZ(a)*chord(rg(i)**2+max(0,max(zg(j)-nP(a),nP(a)-zg(j+1)))**2,rg(i+1)**2+max(zg(j+1)-nP(a),nP(a)-zg(j))**2,s+(z-nP(a))**2) for a in range(5))-(1/sqrt(2*pi*wid(j,i))+mu())
@table(nz(),72)
def pA(j: Nat, i: Nat) -> Real:
    return 10000000 if i==71 else pot(j,i,sm(i),zm(j))
@table(nz(),72)
def pB(j: Nat, i: Nat) -> Real:
    return 0 if i==71 else pot(j,i,sm(i)+1,zm(j))-pA(j,i)
@table(nz(),72)
def pC(j: Nat, i: Nat) -> Real:
    return 0 if i==71 else pot(j,i,sm(i)-1,zm(j)+1)-pA(j,i)
def pO(j: Nat, i: Nat) -> Real:
    return pA(j,i)+min(pB(j,i),0)*(mz(j)/2)**2
def gam(j: Nat, i: Nat) -> Real:
    return max(0,1/tau(j,i)+(abs(pB(j,i))*mr(i)+abs(pC(j,i))*(mz(j)/2))-pO(j,i))
def pcr(i: Nat) -> Real:
    return rg(i+1)**2 if i==0 else rg(i+1)/rg(i)*((rg(i+1)-rg(i))/pi)**2
def kr(j: Nat, i: Nat) -> Real:
    return 0.49982-gam(j,i)*pcr(i)
def kz(j: Nat, i: Nat) -> Real:
    return 0.49982-gam(j,i)*(mz(j)/pi)**2
def dV(j: Nat, i: Nat) -> Real:
    return mz(j)*mr(i)*(pO(j,i)-tau(j,i)*(pB(j,i)**2*(mr(i)**2/3)+pC(j,i)**2*(mz(j)**2/12)))
def dA(j: Nat, i: Nat) -> Real:
    return mz(j)*mr(i)*0.49982/sm(i)
def dR(j: Nat, i: Nat) -> Real:
    return mz(j)*mr(i)*kr(j,i)*(2/mr(i)**2)
def dZ(j: Nat, i: Nat) -> Real:
    return mz(j)*mr(i)*kz(j,i)*(2/mz(j)**2)
def SS(m: Nat, j: Nat, a: Nat, b: Nat) -> Real:
    return sch(m,j,a*(a+1)//2+b) if b<a else sch(m,j,b*(b+1)//2+a)
def de(p: Nat, a: Nat) -> Real:
    return real(1) if a==p else real(0)
def el(m: Nat, k: Nat, j: Nat, i: Nat) -> Real:
    return 0 if m==2 else ell(m,k,j,i)*(mz(j)*mr(i))
def tw(m: Nat, j: Nat, i: Nat, t: Nat) -> Real:
    return dV(j,i)+real(m)**2*dA(j,i) if t==0 else dZ(j,i) if t<3 else dR(j,i)
@table(72,5,297)
def tv(i: Nat, t: Nat, a: Nat) -> Real:
    return de(80+i,a) if t==0 else de(80+i,a)-de(i,a) if t==1 else de(80+i,a)-de(152+i,a) if t==2 else rg(i)*de(80+i,a)-de(224+i,a) if t==3 else rg(i+1)*de(80+i,a)-de(224+(i+1),a)
@table(3,nz(),72,5)
def tW(m: Nat, j: Nat, i: Nat, t: Nat) -> Real:
    return tw(m,j,i,t)
@table(3,nz(),80,297)
def CC(m: Nat, j: Nat, p: Nat, a: Nat) -> Real:
    return de(152+p,a) if p<72 else de(p,a)+sum(el(m,p-72,j,i)*de(80+i,a) for i in range(72))
@table(3,nz(),80,297)
def SC(m: Nat, j: Nat, p: Nat, b: Nat) -> Real:
    return (SS(m,j+1,p,b-152) if 152<=b and b<224 else 0)+sum(CC(m,j,72+q,b)*SS(m,j+1,p,72+q) for q in range(8))
def nrm(m: Nat) -> Real:
    return sum(ell(m,k,j,i)**2*(mz(j)*mr(i)) for k in range(8) for j in range(nz()) for i in range(72))
def selfE() -> Real:
    return sum(cq(a)*(2*(1/sqrt(cv(a)+cv(b)))/sqrt(pi)*boys(0,(1/sqrt(cv(a)+cv(b)))**2*(cp(a)-cp(b))**2))*cq(b) for a in range(nq()) for b in range(nq()))/2
def lowE() -> Real:
    return 18*mu()-2*(nrm(0)+2*nrm(1))-selfE()+enuc()
assert rg(0)==0 and 2.2<=rg(71) and zg(0)<=-105 and 105<=zg(nz()) and mu()<=0.1
assert all(rg(i)<rg(i+1) for i in range(72))
assert all(zg(j)<zg(j+1) for j in range(nz()))
assert all(0<cq(a) and 0<cv(a) for a in range(nq()))
assert all(0<wid(j,i) and 0<tau(j,i) and 0<=kr(j,i) and 0<=kz(j,i) for j in range(nz()) for i in range(72))
assert all(psd(72,lambda a,b: -SS(m,0,a,b)) and psd(80,lambda a,b: SS(m,nz(),a,b)+sum(de(72+k,a)*de(72+k,b) for k in range(8))) for m in range(3))
assert all(psd(297,lambda a,b: sum(sum(tW(m,j,i,t)*(tv(i,t,a)*tv(i,t,b)) for t in range(5)) if a==i or a==80+i or a==152+i or a==224+i or a==224+(i+1) else 0 for i in range(72))+(SS(m,j,a,b) if a<80 and b<80 else 0)-((SC(m,j,a-152,b) if 152<=a and a<224 else 0)+sum(CC(m,j,72+p,a)*SC(m,j,72+p,b) for p in range(8)))) for j in range(nz()) for m in range(3))

def nb() -> Nat: ...
def ba(p: Nat) -> Real: ...
def bz(p: Nat) -> Real: ...
def bm(p: Nat) -> Nat: ...
def co(i: Nat, p: Nat) -> Real: ...
def bX(p: Nat, k: Nat) -> Real:
    return bz(p) if k==2 else real(0)
def bg(p: Nat, k: Nat) -> Real: ...
def mx(c: Nat) -> Nat:
    return 0 if c==0 else 0 if c==1 else 1 if c==2 else 0 if c==3 else 1 if c==4 else 2 if c==5 else 0 if c==6 else 1 if c==7 else 2 if c==8 else 3 if c==9 else 0 if c==10 else 1 if c==11 else 2 if c==12 else 3 if c==13 else 4 if c==14 else 0
def my(c: Nat) -> Nat:
    return 0 if c==0 else 1 if c==1 else 0 if c==2 else 2 if c==3 else 1 if c==4 else 0 if c==5 else 3 if c==6 else 2 if c==7 else 1 if c==8 else 0 if c==9 else 4 if c==10 else 3 if c==11 else 2 if c==12 else 1 if c==13 else 0 if c==14 else 0
def bl(p: Nat, c: Nat, k: Nat) -> Nat:
    return 0 if k==2 else (1 if bm(p)==k+1 else 0)+2*((mx(c) if k==0 else my(c))%5)
def bd(p: Nat, k: Nat) -> Real:
    return (4.84*bg(p,k) if k<4 else 0)-(0 if k==0 else bg(p,k-1))
@table(nb(),15)
def bc(p: Nat, c: Nat) -> Real:
    return 1*bd(p,0) if c==0 else 1*bd(p,1) if c==1 else 1*bd(p,1) if c==2 else 1*bd(p,2) if c==3 else 2*bd(p,2) if c==4 else 1*bd(p,2) if c==5 else 1*bd(p,3) if c==6 else 3*bd(p,3) if c==7 else 3*bd(p,3) if c==8 else 1*bd(p,3) if c==9 else 1*bd(p,4) if c==10 else 4*bd(p,4) if c==11 else 6*bd(p,4) if c==12 else 4*bd(p,4) if c==13 else 1*bd(p,4) if c==14 else 0
@table(nb(),nb(),21,22)
def XP(p: Nat, q: Nat, l: Nat, t: Nat) -> Real:
    return 0 if l<t else 1 if l==0 else (0 if t==0 else 1/(2*(ba(p)+ba(q)))*XP(p,q,l-1,t-1))+(t+1)*XP(p,q,l-1,t+1)
@table(nb(),nb(),19,19)
def EE(p: Nat, q: Nat, t: Nat, u: Nat) -> Real:
    z=qm_product(ba(p),bz(p),0,ba(q),bz(q),0,0)
    return sum(bc(p,c)*bc(q,d)*XP(p,q,bl(p,c,0)+bl(q,d,0),t)*XP(p,q,bl(p,c,1)+bl(q,d,1),u)*z for c in range(15) for d in range(15))
def ov(p: Nat, q: Nat, k: Nat, i: Nat, j: Nat) -> Real:
    return qm_overlap(ba(p),bz(p),i,ba(q),bz(q),j) if k==2 else XP(p,q,i+j,0)*sqrt(pi/(ba(p)+ba(q)))
def slo(p: Nat, q: Nat, k: Nat, i: Nat, j: Nat) -> Real:
    def S(m: Nat) -> Real:
        return j*ov(p,q,k,m,j-1)-2*ba(q)*ov(p,q,k,m,j+1)
    return i*S(i-1)-2*ba(p)*S(i+1)
@table(37)
def hc(t: Nat) -> Real:
    return qm_gauss_coefficient(t,t//2,0)
@table(nb(),nb(),19,19)
def ES(p: Nat, q: Nat, t: Nat, u: Nat) -> Real:
    return EE(p,q,t,u)*(-1)**(t+u)
@table(nb(),nb(),19,19)
def EZ(p: Nat, q: Nat, t: Nat, u: Nat) -> Nat:
    return 0 if ES(p,q,t,u)==0 else 1
@table(37)
def HZ(t: Nat) -> Nat:
    return 0 if hc(t)==0 else 1
def hF(a: Real, z: Real, n: Nat) -> Real:
    return (-2*a)**n*boys(n,a*z**2)
def pc(p: Nat, q: Nat) -> Real:
    return (ba(p)*bz(p)+ba(q)*bz(q))/(ba(p)+ba(q))
def eri(p: Nat, q: Nat, r: Nat, s: Nat) -> Real:
    a=ba(p)+ba(q)
    b=ba(r)+ba(s)
    c=a*b/(a+b)
    x=c*(pc(p,q)-pc(r,s))**2
    e=exp(-x)
    top=boys(36,x)
    @table(37)
    def F(n: Nat) -> Real:
        return (-2*c)**n*(qm_boys_down(n,36-n,x,e,top) if n<=36 else boys(n,x))
    @table(37,37)
    def H(t: Nat, u: Nat) -> Real:
        return 0 if HZ(t)==0 else hc(t)*(0 if HZ(u)==0 else hc(u)*F(t//2+u//2))
    return 2*pi**2*sqrt(pi/(a+b))/(a*b)*sum(0 if EE(p,q,t,u)==0 else EE(p,q,t,u)*sum(0 if EZ(r,s,v,w)==0 else ES(r,s,v,w)*H(t+v,u+w) for v in range(19) for w in range(19)) for t in range(19) for u in range(19))
def kin(p: Nat, q: Nat) -> Real:
    return sum(bc(p,c)*sum(prod(slo(p,q,j,bl(p,c,j),bl(q,d,j)) if j==k else ov(p,q,j,bl(p,c,j),bl(q,d,j)) for j in range(3))/2 for k in range(3))*bc(q,d) for c in range(15) for d in range(15))
def ovl(p: Nat, q: Nat) -> Real:
    return sum(bc(p,c)*prod(ov(p,q,j,bl(p,c,j),bl(q,d,j)) for j in range(3))*bc(q,d) for c in range(15) for d in range(15))
def att(p: Nat, q: Nat, z: Real) -> Real:
    return sum(0 if EE(p,q,t,u)==0 else EE(p,q,t,u)*(2*pi/(ba(p)+ba(q))*(hc(t)*(hc(u)*hF(ba(p)+ba(q),pc(p,q)-z,t//2+u//2)))) for t in range(19) for u in range(19))
@table(nb(),nb())
def hh(p: Nat, q: Nat) -> Real:
    return kin(p,q)+8.2*ovl(p,q)-sum(nZ(a)*att(p,q,nP(a)) for a in range(5))
def RM(a: Real, n: Nat) -> Real:
    return (1-exp(-a*4.84))/(2*a) if n==0 else (2*real(n)*RM(a,n-1)-4.84**n*exp(-a*4.84))/(2*a)
def anti(p: Nat, q: Nat, a: Real, c: Real, d: Real) -> Real:
    return sum(bd(p,i)*bd(q,j)*c*RM(a,i+j)+bd(p,i)*bd(q,j)*d*RM(a,i+j+1) for i in range(5) for j in range(5))
@table(nb(),nb())
def tS(p: Nat, q: Nat) -> Real:
    c=2*pi if bm(p)==bm(q) and bm(p)==0 else 0
    d=pi if bm(p)==bm(q) and 0<bm(p) else 0
    return qm_overlap(ba(p),bz(p),0,ba(q),bz(q),0)*anti(p,q,ba(p)+ba(q),c,d)
@table(9,9)
def gW(i: Nat, j: Nat) -> Real:
    return sum(co(j,p)*sum(tS(p,q)*co(i,q) for q in range(nb())) for p in range(nb()))-sum(gW(k,j)*gW(k,i)/gW(k,k) for k in range(i))
@table(9,nb())
def gU(i: Nat, p: Nat) -> Real:
    return (co(i,p)-sum(gW(k,i)/sqrt(gW(k,k))*gU(k,p) for k in range(i)))/sqrt(gW(i,i))
@table(nb(),nb(),nb(),nb())
def ER(p: Nat, q: Nat, r: Nat, s: Nat) -> Real:
    return eri(p,q,r,s) if p<=q and r<=s and p<=r else 0
def ET(p: Nat, q: Nat, r: Nat, s: Nat) -> Real:
    return ER(p,q,r,s) if p<=r else ER(r,s,p,q)
@table(nb(),nb(),9,9)
def mh(p: Nat, q: Nat, k: Nat, l: Nat) -> Real:
    return sum(gU(k,r)*sum(gU(l,s)*ET(min(p,q),max(p,q),min(r,s),max(r,s)) for s in range(nb())) for r in range(nb()))
def mo(i: Nat, j: Nat, k: Nat, l: Nat) -> Real:
    return sum(gU(i,p)*gU(j,q)*mh(p,q,k,l) for p in range(nb()) for q in range(nb()))
def upE() -> Real:
    return enuc()+2*sum(sum(gU(i,p)*hh(p,q)*gU(i,q) for p in range(nb()) for q in range(nb()))-8.2 for i in range(9))+sum(2*mo(i,i,j,j)-mo(i,j,j,i) for i in range(9) for j in range(9))
assert all(0<ba(p) and bm(p)<3 for p in range(nb()))
assert all(0<gW(i,i) for i in range(9))

assert -97.37607<show(lowE())
assert show(upE())< -84.7436
```

The certificate's arrays, by value or by size: nz = 646; nq = 71; rg: 73; zg: 647; cq: 71; cp: 71; cv: 71; wid: 646 × 72; tau: 646 × 72; ell: 3 × 8 × 646 × 72; sch: 3 × 647 × 3240; mu = 0.05728950909650243; nb = 66; ba: 66; bz: 66; bm: 66; co: 9 × 66; bg: 66 × 4.

The calls to `show` printed:

```text
[-97.37606466082310132335815 +/- 1.92e-24]
[-84.74374036650689789194294 +/- 1.44e-22]
```

## Proof

Comments that start with `-->` or `/->` are Lean's own output: what is new in the first goal and its hypotheses before the next tactic, apart from very long entries. In them, … is a subterm that hasn't changed since that goal or hypothesis was last shown.

```lean
-- Left out here: 1212 repetitive declarations (Config, unit, unitOf, …, admits_confined).
section
section
open Real Set QM
noncomputable def II (w:ℝ→ ℝ) (a b:ℝ) (f:ℝ→ ℝ):ℝ := ∫ x in a..b, w x*f x
lemma iswap {f:ℝ→ ℝ→ ℝ} {a b c d:ℝ} (h:a≤ b) (k:c≤ d) (hf:Continuous fun p:ℝ×ℝ=>f p.1 p.2):
 ∫ x in a..b,∫ y in c..d,f x y = ∫ y in c..d,∫ x in a..b,f x y := …  -- left out, as it's much like another proof
structure Seg where
  a:ℝ
  b:ℝ
  w:ℝ→ ℝ
  lt:a< b
  c:Continuous w
  p:∀x∈Icc a b,0≤ w x
attribute [fun_prop] Seg.c
macro "ii":tactic=>`(tactic|(apply Continuous.intervalIntegrable;fun_prop))
macro "dd":tactic=>`(tactic|simp (disch:=fun_prop) only [deriv_fun_add,deriv_fun_sub,deriv_fun_mul,deriv_div_const,deriv_fun_pow,deriv_id'',deriv_const,deriv.fun_neg,_root_.deriv_exp,Real.deriv_sin,Real.deriv_cos])
noncomputable def Seg.E (s:Seg) (f:ℝ→ ℝ):ℝ := ∫ x in s.a..s.b,s.w x*f x
namespace Seg
variable (s t:Seg) {f g:ℝ→ ℝ}
@[fun_prop] lemma cont {X:Type} [TopologicalSpace X] {F:X→ ℝ→ ℝ} (h:Continuous fun p:X×ℝ=>F p.1 p.2):Continuous fun x=>s.E (F x) :=
  intervalIntegral.continuous_parametric_intervalIntegral_of_continuous' (f:=fun x y=>s.w y*F x y) ((s.c.comp continuous_snd).mul h) _ _
lemma add (h:Continuous f) (k:Continuous g):s.E (fun x=>f x+g x)=s.E f+s.E g := by
  simp only [E,mul_add];/-> ⊢ ∫ (x : ℝ) in s.a..s.b, s.w x * f x + s.w x * g x = (∫ (x : ℝ) in s.a..s.b, s.w x * f x) + ∫ (x : ℝ) in s.a..s.b, s.w x * g x -/ exact intervalIntegral.integral_add (by ii) (by ii)
lemma sub (h:Continuous f) (k:Continuous g):s.E (fun x=>f x-g x)=s.E f-s.E g := by
  simp only [E,mul_sub];/-> ⊢ ∫ (x : ℝ) in s.a..s.b, s.w x * f x - s.w x * g x = (∫ (x : ℝ) in s.a..s.b, s.w x * f x) - ∫ (x : ℝ) in s.a..s.b, s.w x * g x -/ exact intervalIntegral.integral_sub (by ii) (by ii)
lemma mul (c:ℝ):s.E (fun x=>c*f x)=c*s.E f := by
  simp only [E,mul_left_comm _ c,intervalIntegral.integral_const_mul]
lemma sum {ι:Type} (u:Finset ι) {f:ι→ ℝ→ ℝ} (h:∀i,Continuous (f i)):s.E (fun x=>∑i∈u,f i x)=∑i∈u,s.E (f i) := by
  simp only [E,Finset.mul_sum];/-> ⊢ ∫ (x : ℝ) in s.a..s.b, ∑ i ∈ u, s.w x * f i x = ∑ i ∈ u, ∫ (x : ℝ) in s.a..s.b, s.w x * f i x -/ exact intervalIntegral.integral_finsetSum fun i _=>by ii
lemma mono (l:∀x∈Icc s.a s.b,f x≤ g x) (h:Continuous f:=by fun_prop) (k:Continuous g:=by fun_prop):s.E f≤ s.E g :=
  intervalIntegral.integral_mono_on s.lt.le (by ii) (by ii) fun x hx=>mul_le_mul_of_nonneg_left (l x hx) (s.p x hx)
lemma swap (f:ℝ→ ℝ→ ℝ) (h:Continuous fun p:ℝ×ℝ=>f p.1 p.2:=by fun_prop):s.E (fun x=>t.E fun y=>f x y)=t.E fun y=>s.E fun x=>f x y := by
  simp only [E,←intervalIntegral.integral_const_mul]
  --> ⊢ ∫ (x : ℝ) in s.a..s.b, ∫ (x_1 : ℝ) in t.a..t.b, s.w x * (t.w x_1 * f x x_1) = ∫ (x : ℝ) in t.a..t.b, ∫ (x_1 : ℝ) in s.a..s.b, t.w x * (s.w x_1 * f x_1 x)
  rw [iswap s.lt.le t.lt.le (by fun_prop)];/-> ⊢ ∫ (y : ℝ) in t.a..t.b, ∫ (x : ℝ) in s.a..s.b, s.w x * (t.w y * f x y) = … -/ simp only [mul_left_comm]
lemma ftc (F:ℝ→ ℝ) (h:∀x,deriv F x=s.w x*f x) (d:Differentiable ℝ F:=by fun_prop) (c:Continuous f:=by fun_prop):s.E f=F s.b-F s.a :=
  intervalIntegral.integral_eq_sub_of_hasDerivAt (fun x _=>h x ▸ (d x).hasDerivAt) (by ii)
lemma ftcle {F:ℝ→ ℝ} (d:∀x,HasDerivAt F (g x) x) (h:∀x∈Icc s.a s.b,g x≤ s.w x*f x) (c:Continuous f:=by fun_prop):F s.b-F s.a≤ s.E f :=
  intervalIntegral.sub_le_integral_of_hasDeriv_right_of_le s.lt.le (fun x _=>(d x).continuousAt.continuousWithinAt) (fun x _=>(d x).hasDerivWithinAt) (s.c.mul c).integrableOn_Icc fun x hx=>h x (Ioo_subset_Icc_self hx)
lemma der {f g:ℝ→ ℝ→ ℝ} (d:∀x y,HasDerivAt (f · y) (g x y) x) (x:ℝ) (h:Continuous fun p:ℝ×ℝ=>f p.1 p.2:=by fun_prop) (k:Continuous fun p:ℝ×ℝ=>g p.1 p.2:=by fun_prop):HasDerivAt (fun x=>s.E fun y=>f x y) (s.E fun y=>g x y) x := by
  have c:Continuous fun p:ℝ×ℝ=>s.w p.2*g p.1 p.2 := by fun_prop
  obtain ⟨C,hC⟩:=((isCompact_closedBall x 1).prod (isCompact_uIcc (a:=s.a) (b:=s.b))).exists_bound_of_continuousOn c.continuousOn
  --> C : ℝ;  hC : ∀ x_1 ∈ Metric.closedBall x 1 ×ˢ uIcc s.a s.b, ‖s.w x_1.2 * g x_1.1 x_1.2‖ ≤ C
  exact (intervalIntegral.hasDerivAt_integral_of_dominated_loc_of_deriv_le (F:=fun x y=>s.w y*f x y) (F':=fun x y=>s.w y*g x y) (bound:=fun _=>C) (Metric.closedBall_mem_nhds x one_pos) (.of_forall fun _=>Continuous.aestronglyMeasurable (by fun_prop)) (by ii) (Continuous.aestronglyMeasurable (by fun_prop)) (.of_forall fun y hy z hz=>hC (z,y) ⟨hz,uIoc_subset_uIcc hy⟩) (by ii) (.of_forall fun y _ z _=>(d z y).const_mul _)).2
structure Good (c k p q:ℝ):Prop where
  one:∀c,s.E (fun _=>c)=c
  c0:0≤ c
  poin:∀f g:ℝ→ ℝ,Continuous f→ Continuous g→ (∀x,HasDerivAt f (g x) x)→ s.E (fun x=>f x^2)≤ s.E f^2+c*s.E fun x=>g x^2
  flux:∀f g:ℝ→ ℝ,Continuous f→ Continuous g→ (∀x,HasDerivAt f (g x) x)→ k*((p*s.E f-p*f s.a)^2+(q*s.E f-q*f s.b)^2)≤ s.E fun x=>g x^2
variable (o:∀c,s.E (fun _=>c)=c)
include o
lemma var (h:Continuous f) (c:ℝ):s.E (fun x=>(f x-c)^2)=s.E (fun x=>f x^2)-s.E f^2+(s.E f-c)^2 := by
  simp (disch:=fun_prop) only [show ∀x,(f x-c)^2=f x^2-2*c*f x+c^2 from fun x=>by ring,add,sub,mul,o];/-> ⊢ (s.E fun x => f x ^ 2) - 2 * c * s.E f + c ^ 2 = (s.E fun x => f x ^ 2) - s.E f ^ 2 + (s.E f - c) ^ 2 -/ ring
lemma jen (h:Continuous f):s.E f^2≤ s.E fun x=>f x^2 := by
  have:=s.mono fun x _=>sq_nonneg (f x-s.E f)
  --> this : (s.E fun x => 0) ≤ s.E fun x => (f x - s.E f) ^ 2
  rw [o,s.var o h] at this;/-> this : 0 ≤ (s.E fun x => f x ^ 2) - s.E f ^ 2 + (s.E f - s.E f) ^ 2 -/ linarith
lemma flux (A:ℝ→ ℝ) (dA:∀x,HasDerivAt A (s.w x) x) (a:A s.a=0) (b:A s.b=1) (r:∀x∈Icc s.a s.b,0≤ A x∧A x≤ 1) (w:∀x,s.w x^2=(1-A x)*s.w s.a^2+A x*s.w s.b^2) (d:∀x,HasDerivAt f (g x) x) (c:Continuous g) (cf:Continuous f):
 2*((s.w s.a*(s.E f-f s.a))^2+(s.w s.b*(f s.b-s.E f))^2)≤ s.E fun x=>g x^2 := by
  let P:=2*(s.w s.a*(s.E f-f s.a))
  let Q:=2*(s.w s.b*(f s.b-s.E f))
  let K:=s.w s.b*Q-s.w s.a*P
  have H:=s.ftcle (f:=fun x=>g x^2+2*K*(f x-s.E f)) (fun x=>(((((dA x).const_mul K).const_add (s.w s.a*P)).fun_mul ((d x).sub_const (s.E f))).const_mul 2).fun_sub (((dA x).const_mul (P^2)).fun_add (((dA x).fun_mul (dA x)).const_mul ((Q^2-P^2)/2)))) (by
    --> ⊢ ∀ x ∈ Icc s.a s.b, 2 * (K * s.w x * (f x - s.E f) + (s.w s.a * P + K * A x) * g x) - (P ^ 2 * s.w x + (Q ^ 2 - P ^ 2) / 2 * (s.w x * A x + A x * s.w x)) ≤ s.w x * (g x ^ 2 + 2 * K * (f x - s.E f))
    intro x hx
    --> x : ℝ;  hx : x ∈ Icc s.a s.b
    obtain ⟨h0,h1⟩:=r x hx
    --> h0 : 0 ≤ A x;  h1 : A x ≤ 1
    have h2:=sub_nonneg.2 h1
    --> h2 : 0 ≤ 1 - A x
    have h3:=s.p x hx
    --> h3 : 0 ≤ s.w x
    let J:=s.w s.a*P+K*A x
    let T:=(1-A x)*P^2+A x*Q^2
    have h:J^2≤ s.w x^2*T := by
      have:0≤ A x*(1-A x)*(s.w s.a*Q-s.w s.b*P)^2 := by positivity
      rw [w x];simp only [J,T,K];/-> ⊢ (s.w s.a * P + (s.w s.b * Q - s.w s.a * P) * A x) ^ 2 ≤ ((1 - A x) * s.w s.a ^ 2 + A x * s.w s.b ^ 2) * ((1 - A x) * P ^ 2 + A x * Q ^ 2) -/ linarith
    have:2*J*g x≤ s.w x*(g x^2+T) := by
      apply le_of_sq_le_sq _ (by positivity)
      --> ⊢ (2 * J * g x) ^ 2 ≤ (s.w x * (g x ^ 2 + T)) ^ 2
      linarith [mul_le_mul_of_nonneg_right h (sq_nonneg (g x)),sq_nonneg (s.w x*(g x^2-T))]
    simp only [J,T] at this;/-> this : 2 * (s.w s.a * P + K * A x) * g x ≤ s.w x * (g x ^ 2 + ((1 - A x) * P ^ 2 + A x * Q ^ 2)) -/ linarith)
  --> H : 2 * ((s.w s.a * P + K * A s.b) * (f s.b - s.E f)) - (P ^ 2 * A s.b + (Q ^ 2 - P ^ 2) / 2 * (A s.b * A s.b)) - (2 * ((s.w s.a * P + K * A s.a) * (f s.a - s.E f)) - (P ^ 2 * A s.a + (Q ^ 2 - P ^ 2) / 2 * (A s.a * A s.a))) ≤ s.E fun x => g x ^ 2 + 2 * K * (f x - s.E f)
  simp (disch:=fun_prop) only [add,mul,sub,o,a,b] at H
  --> H : 2 * ((s.w s.a * P + K * 1) * (f s.b - s.E f)) - (P ^ 2 * 1 + (Q ^ 2 - P ^ 2) / 2 * (1 * 1)) - (2 * ((s.w s.a * P + K * 0) * (f s.a - s.E f)) - (P ^ 2 * 0 + (Q ^ 2 - P ^ 2) / 2 * (0 * 0))) ≤ (s.E fun x => g x ^ 2) + 2 * K * (s.E f - s.E f)
  simp only [K,P,Q] at H;linarith
end Seg
lemma poin0 {a b:ℝ} (h:a< b) {f g:ℝ→ ℝ} (cf:Continuous f) (cg:Continuous g) (d:∀x,HasDerivAt f (g x) x):
 (∫x in a..b,f x^2)≤ (∫x in a..b,f x)^2/(b-a)+((b-a)/π)^2*∫x in a..b,g x^2 := by
  have e:deriv f=g:=funext fun x=>(d x).deriv
  have p:=sub_pos.2 h
  --> p : 0 < b - a
  have H:=(expands_cosine_interval h (contDiff_one_iff_deriv.2 ⟨fun x=>(d x).differentiableAt,e ▸ cg⟩)).le (E:=(1*π/(b-a))^2) {0} (by
    --> ⊢ ∀ m ∉ {0}, (1 * π / (b - a)) ^ 2 ≤ (↑m * π / (b - a)) ^ 2
    intro m hm;gcongr;simp at hm ⊢;/-> m : ℕ;  hm : ¬m = 0  ⊢ 1 ≤ m -/ omega)
  --> H : ((1 * π / (b - a)) ^ 2 * ∫ (x : ℝ) in Ico a b, f x ^ 2) - ∑ m ∈ {0}, ((1 * π / (b - a)) ^ 2 - (↑m * π / (b - a)) ^ 2) * (∫ (x : ℝ) in Ico a b, cosineMode a b m x * f x) ^ 2 ≤ ∫ (x : ℝ) in Ico a b, deriv f x ^ 2
  simp only [integral_Ico_eq_integral_Ioc,←intervalIntegral.integral_of_le h.le] at H
  --> H : ((1 * π / (b - a)) ^ 2 * ∫ (x : ℝ) in a..b, f x ^ 2) - ∑ x ∈ {0}, ((1 * π / (b - a)) ^ 2 - (↑x * π / (b - a)) ^ 2) * (∫ (x_1 : ℝ) in a..b, cosineMode a b x x_1 * f x_1) ^ 2 ≤ ∫ (x : ℝ) in a..b, deriv f x ^ 2
  simp [cosineMode,e,mul_pow,sq_sqrt p.le] at H
  --> H : (π / (b - a)) ^ 2 * ∫ (x : ℝ) in a..b, f x ^ 2 ≤ (∫ (x : ℝ) in a..b, g x ^ 2) + (π / (b - a)) ^ 2 * ((b - a)⁻¹ * (∫ (x : ℝ) in a..b, f x) ^ 2)
  field_simp at H ⊢;/-> H : π ^ 2 * (b - a) * ∫ (x : ℝ) in a..b, f x ^ 2 ≤ ((b - a) ^ 3 * ∫ (x : ℝ) in a..b, g x ^ 2) + π ^ 2 * (∫ (x : ℝ) in a..b, f x) ^ 2  ⊢ π ^ 2 * (b - a) * ∫ (x : ℝ) in a..b, f x ^ 2 ≤ π ^ 2 * (∫ (x : ℝ) in a..b, f x) ^ 2 + (b - a) ^ 3 * ∫ (x : ℝ) in a..b, g x ^ 2 -/ linarith
noncomputable def sZ (a b:ℝ) (h:a< b):Seg:=⟨a,b,fun _=>1/(b-a),h,by fun_prop,fun _ _=>by have:=sub_pos.2 h;/-> this : 0 < b - a  ⊢ 0 ≤ 1 / (b - a) -/ positivity⟩
noncomputable def sR (a b:ℝ) (z:0≤ a) (h:a< b):Seg:=⟨a,b,fun x=>x/((b^2-a^2)/2),h,by fun_prop,fun _ k=>div_nonneg (z.trans k.1) (by nlinarith)⟩
lemma gZ (a b h):(sZ a b h).Good (((b-a)/π)^2) (2/(b-a)^2) 1 1 := by
  have p:=sub_pos.2 h
  --> p : 0 < b - a
  have o (c):(sZ a b h).E (fun _=>c)=c := by simp [Seg.E,sZ];/-> ⊢ (b - a)⁻¹ * ((b - a) * c) = c -/ field_simp
  --> o : ∀ (c : ℝ), ((sZ a b h).E fun x => c) = c
  refine ⟨o,sq_nonneg _,fun f g cf cg d=>?_,fun f g cf cg d=>?_⟩
  --> f g : ℝ → ℝ;  cf : Continuous f;  cg : Continuous g;  d : ∀ (x : ℝ), HasDerivAt f (g x) x
  --> ⊢ ((sZ a b h).E fun x => f x ^ 2) ≤ (sZ a b h).E f ^ 2 + ((b - a) / π) ^ 2 * (sZ a b h).E fun x => g x ^ 2
  · have:=poin0 h cf cg d
    --> this : ∫ (x : ℝ) in a..b, f x ^ 2 ≤ (∫ (x : ℝ) in a..b, f x) ^ 2 / (b - a) + ((b - a) / π) ^ 2 * ∫ (x : ℝ) in a..b, g x ^ 2
    simp only [Seg.E,sZ,intervalIntegral.integral_const_mul]
    --> ⊢ 1 / (b - a) * ∫ (x : ℝ) in a..b, f x ^ 2 ≤ (1 / (b - a) * ∫ (x : ℝ) in a..b, f x) ^ 2 + ((b - a) / π) ^ 2 * (1 / (b - a) * ∫ (x : ℝ) in a..b, g x ^ 2)
    grw [this];apply le_of_eq;/-> ⊢ 1 / (b - a) * ((∫ (x : ℝ) in a..b, f x) ^ 2 / (b - a) + ((b - a) / π) ^ 2 * ∫ (x : ℝ) in a..b, g x ^ 2) = … -/ field_simp
  --> f g : ℝ → ℝ;  cf : Continuous f;  cg : Continuous g;  d : ∀ (x : ℝ), HasDerivAt f (g x) x
  --> ⊢ 2 / (b - a) ^ 2 * ((1 * (sZ a b h).E f - 1 * f (sZ a b h).a) ^ 2 + (1 * (sZ a b h).E f - 1 * f (sZ a b h).b) ^ 2) ≤ (sZ a b h).E fun x => g x ^ 2
  · refine le_trans (le_of_eq ?_) ((sZ a b h).flux o (fun x=>(x-a)/(b-a)) (fun x=>((hasDerivAt_id x).sub_const a).div_const _) (by simp [sZ]) (div_self p.ne') (fun x k=>⟨div_nonneg (sub_nonneg.2 k.1) p.le,(div_le_one p).2 (sub_le_sub_right k.2 _)⟩) (fun x=>by simp only [sZ];ring) d cg cf)
    --> ⊢ … = 2 * (((sZ a b h).w (sZ a b h).a * ((sZ a b h).E f - f (sZ a b h).a)) ^ 2 + ((sZ a b h).w (sZ a b h).b * (f (sZ a b h).b - (sZ a b h).E f)) ^ 2)
    generalize (sZ a b h).E f=u
    --> u : ℝ
    --> ⊢ 2 / (b - a) ^ 2 * ((1 * u - 1 * f (sZ a b h).a) ^ 2 + (1 * u - 1 * f (sZ a b h).b) ^ 2) = 2 * (((sZ a b h).w (sZ a b h).a * (u - f (sZ a b h).a)) ^ 2 + ((sZ a b h).w (sZ a b h).b * (f (sZ a b h).b - u)) ^ 2)
    simp only [sZ];field_simp;/-> ⊢ (u - f a) ^ 2 + (u - f b) ^ 2 = (u - f a) ^ 2 + (f b - u) ^ 2 -/ ring
lemma gR (a b z h):(sR a b z h).Good (if a=0 then b^2 else b/a*((b-a)/π)^2) (2/((b^2-a^2)/2)^2) a b := by
  have p:0< b^2-a^2:=by nlinarith
  have hb:0< b:=by linarith
  have o (c):(sR a b z h).E (fun _=>c)=c := by simp [Seg.E,sR];/-> ⊢ (b ^ 2 - a ^ 2) / 2 / ((b ^ 2 - a ^ 2) / 2) * c = c -/ field_simp <;> simp
  --> o : ∀ (c : ℝ), ((sR a b z h).E fun x => c) = c
  refine ⟨o,by positivity,fun f g cf cg d=>?_,fun f g cf cg d=>?_⟩
  --> f g : ℝ → ℝ;  cf : Continuous f;  cg : Continuous g;  d : ∀ (x : ℝ), HasDerivAt f (g x) x
  --> ⊢ ((sR a b z h).E fun x => f x ^ 2) ≤ (sR a b z h).E f ^ 2 + … * (sR a b z h).E fun x => g x ^ 2
  · suffices ∃c,(sR a b z h).E (fun x=>(f x-c)^2)≤ (if a=0 then b^2 else b/a*((b-a)/π)^2)*(sR a b z h).E fun x=>g x^2 by
      --> this : ∃ c, ((sR a b z h).E fun x => (f x - c) ^ 2) ≤ (if a = 0 then b ^ 2 else b / a * ((b - a) / π) ^ 2) * (sR a b z h).E fun x => g x ^ 2
      obtain ⟨c,H⟩:=this
      --> c : ℝ
      --> H : ((sR a b z h).E fun x => (f x - c) ^ 2) ≤ (if a = 0 then b ^ 2 else b / a * ((b - a) / π) ^ 2) * (sR a b z h).E fun x => g x ^ 2
      rw [Seg.var _ o cf] at H;/-> H : ((sR a b z h).E fun x => f x ^ 2) - (sR a b z h).E f ^ 2 + ((sR a b z h).E f - c) ^ 2 ≤ … -/ linarith [sq_nonneg ((sR a b z h).E f-c)]
    split_ifs with ha
    --> ha : a = 0  ⊢ ∃ c, ((sR a b z h).E fun x => (f x - c) ^ 2) ≤ b ^ 2 * (sR a b z h).E fun x => g x ^ 2
    · use f b
      --> ⊢ ((sR a b z h).E fun x => (f x - f b) ^ 2) ≤ b ^ 2 * (sR a b z h).E fun x => g x ^ 2
      have H:=(sR a b z h).ftcle (f:=fun x=>b^2*g x^2-(f x-f b)^2) (fun x=>(((hasDerivAt_id' x).fun_mul ((d x).sub_const (f b))).fun_pow 2).const_mul (-1/((b^2-a^2)/2))) (by
        --> ⊢ ∀ x ∈ Icc (sR a b z h).a (sR a b z h).b, -1 / ((b ^ 2 - a ^ 2) / 2) * (↑2 * (x * (f x - f b)) ^ (2 - 1) * (1 * (f x - f b) + x * g x)) ≤ (sR a b z h).w x * (b ^ 2 * g x ^ 2 - (f x - f b) ^ 2)
        intro x hx
        --> x : ℝ;  hx : x ∈ Icc (sR a b z h).a (sR a b z h).b
        have x0:0≤ x:=z.trans hx.1
        have x1:0≤ b-x:=sub_nonneg.2 hx.2
        have:0≤ x/((b^2-a^2)/2)*((f x-f b+x*g x)^2+(b-x)*(b+x)*g x^2):=by positivity
        simp only [sR];refine le_of_sub_nonneg (this.trans_eq ?_);push_cast;/-> ⊢ x / ((b ^ 2 - a ^ 2) / 2) * ((f x - f b + x * g x) ^ 2 + (b - x) * (b + x) * g x ^ 2) = x / ((b ^ 2 - a ^ 2) / 2) * (b ^ 2 * g x ^ 2 - (f x - f b) ^ 2) - -1 / ((b ^ 2 - a ^ 2) / 2) * (2 * (x * (f x - f b)) ^ 1 * (1 * (f x - f b) + x * g x)) -/ ring)
      --> H : -1 / ((b ^ 2 - a ^ 2) / 2) * ((sR a b z h).b * (f (sR a b z h).b - f b)) ^ 2 - -1 / ((b ^ 2 - a ^ 2) / 2) * ((sR a b z h).a * (f (sR a b z h).a - f b)) ^ 2 ≤ (sR a b z h).E fun x => b ^ 2 * g x ^ 2 - (f x - f b) ^ 2
      rw [Seg.sub _ (by fun_prop) (by fun_prop),Seg.mul] at H
      --> H : … ≤ (b ^ 2 * (sR a b z h).E fun x => g x ^ 2) - (sR a b z h).E fun x => (f x - f b) ^ 2
      exact le_of_sub_nonneg (le_trans (by simp [sR,ha]) H)
    --> ha : ¬a = 0
    --> ⊢ ∃ c, ((sR a b z h).E fun x => (f x - c) ^ 2) ≤ b / a * ((b - a) / π) ^ 2 * (sR a b z h).E fun x => g x ^ 2
    · have a0:0< a:=lt_of_le_of_ne z (Ne.symm ha)
      have q:=sub_pos.2 h
      --> q : 0 < b - a
      let c:=(∫x in a..b,f x)/(b-a)
      use c
      --> ⊢ ((sR a b z h).E fun x => (f x - c) ^ 2) ≤ b / a * ((b - a) / π) ^ 2 * (sR a b z h).E fun x => g x ^ 2
      have H:=poin0 h (by fun_prop) cg fun x=>(d x).sub_const c
      --> H : ∫ (x : ℝ) in a..b, (f x - c) ^ 2 ≤ (∫ (x : ℝ) in a..b, f x - c) ^ 2 / (b - a) + ((b - a) / π) ^ 2 * ∫ (x : ℝ) in a..b, g x ^ 2
      have e:∫x in a..b,(f x-c)=0:=by
        rw [intervalIntegral.integral_sub (by ii) (by ii),intervalIntegral.integral_const];simp only [c,smul_eq_mul];field_simp;/-> ⊢ (∫ (x : ℝ) in a..b, f x) * (1 - 1) = 0 -/ ring
      have l:(sR a b z h).E (fun x=>(f x-c)^2)≤ ∫x in a..b,b/((b^2-a^2)/2)*(f x-c)^2:=
        intervalIntegral.integral_mono_on h.le (by ii) (by ii) fun x k=>by simp only [sR];gcongr;/-> x : ℝ;  k : x ∈ Icc (sR a b z h).a (sR a b z h).b  ⊢ x ≤ b -/ exact k.2
      have r:∫x in a..b,a/((b^2-a^2)/2)*g x^2≤ (sR a b z h).E (fun x=>g x^2):=
        intervalIntegral.integral_mono_on h.le (by ii) (by ii) fun x k=>by simp only [sR];gcongr;/-> x : ℝ;  k : x ∈ Icc a b  ⊢ a ≤ x -/ exact k.1
      rw [intervalIntegral.integral_const_mul] at l r
      --> l : ((sR a b z h).E fun x => (f x - c) ^ 2) ≤ b / ((b ^ 2 - a ^ 2) / 2) * ∫ (x : ℝ) in a..b, (f x - c) ^ 2
      --> r : a / ((b ^ 2 - a ^ 2) / 2) * ∫ (x : ℝ) in a..b, g x ^ 2 ≤ (sR a b z h).E fun x => g x ^ 2
      grw [l,←r,H,e];apply le_of_eq;field_simp;/-> ⊢ 0 ^ 2 * π ^ 2 + (b - a) ^ 3 * ∫ (x : ℝ) in a..b, g x ^ 2 = (b - a) ^ 3 * ∫ (x : ℝ) in a..b, g x ^ 2 -/ ring
  --> f g : ℝ → ℝ;  cf : Continuous f;  cg : Continuous g;  d : ∀ (x : ℝ), HasDerivAt f (g x) x
  --> ⊢ 2 / ((b ^ 2 - a ^ 2) / 2) ^ 2 * ((a * (sR a b z h).E f - a * f (sR a b z h).a) ^ 2 + (b * (sR a b z h).E f - b * f (sR a b z h).b) ^ 2) ≤ (sR a b z h).E fun x => g x ^ 2
  · refine le_trans (le_of_eq ?_) ((sR a b z h).flux o (fun x=>(x^2-a^2)/(b^2-a^2)) (fun x=>(((hasDerivAt_pow 2 x).sub_const _).div_const _).congr_deriv (by simp [sR];field_simp)) (by simp [sR]) (div_self p.ne') (fun x (k:a≤ x∧x≤ b)=>⟨div_nonneg (by nlinarith [k.1]) p.le,(div_le_one p).2 (by nlinarith [k.1,k.2])⟩) (fun x=>by simp only [sR];field_simp;ring) d cg cf)
    --> ⊢ … = 2 * (((sR a b z h).w (sR a b z h).a * ((sR a b z h).E f - f (sR a b z h).a)) ^ 2 + ((sR a b z h).w (sR a b z h).b * (f (sR a b z h).b - (sR a b z h).E f)) ^ 2)
    generalize (sR a b z h).E f=u
    --> u : ℝ
    --> ⊢ 2 / ((b ^ 2 - a ^ 2) / 2) ^ 2 * ((a * u - a * f (sR a b z h).a) ^ 2 + (b * u - b * f (sR a b z h).b) ^ 2) = 2 * (((sR a b z h).w (sR a b z h).a * (u - f (sR a b z h).a)) ^ 2 + ((sR a b z h).w (sR a b z h).b * (f (sR a b z h).b - u)) ^ 2)
    simp only [sR];field_simp;/-> ⊢ a ^ 2 * (u - f a) ^ 2 + b ^ 2 * (u - f b) ^ 2 = a ^ 2 * (u - f a) ^ 2 + b ^ 2 * (f b - u) ^ 2 -/ ring
lemma mZ (a b h):(sZ a b h).E (fun x=>x-(a+b)/2)=0∧(sZ a b h).E (fun x=>(x-(a+b)/2)^2)=(b-a)^2/12 := by
  have p:=sub_pos.2 h
  --> p : 0 < b - a
  constructor
  --> ⊢ ((sZ a b h).E fun x => x - (a + b) / 2) = 0
  · rw [Seg.ftc _ (fun x=>(x-(a+b)/2)^2/2/(b-a)) (fun x=>by dd;simp [sZ];field_simp)];simp only [sZ];/-> ⊢ (b - (a + b) / 2) ^ 2 / 2 / (b - a) - (a - (a + b) / 2) ^ 2 / 2 / (b - a) = 0 -/ ring
  --> ⊢ ((sZ a b h).E fun x => (x - (a + b) / 2) ^ 2) = (b - a) ^ 2 / 12
  · rw [Seg.ftc _ (fun x=>(x-(a+b)/2)^3/3/(b-a)) (fun x=>by dd;simp [sZ];field_simp)];simp only [sZ];field_simp;/-> ⊢ ((b * 2 - (a + b)) ^ 3 - (a * 2 - (a + b)) ^ 3) * 12 = 2 ^ 3 * 3 * (b - a) ^ 3 -/ ring
lemma mR (a b z h):(sR a b z h).E (fun x=>x^2-(a^2+b^2)/2)=0∧(sR a b z h).E (fun x=>(x^2-(a^2+b^2)/2)^2)=((b^2-a^2)/2)^2/3 := by
  have p:0< b^2-a^2:=by nlinarith
  constructor
  --> ⊢ ((sR a b z h).E fun x => x ^ 2 - (a ^ 2 + b ^ 2) / 2) = 0
  · rw [Seg.ftc _ (fun x=>(x^2-(a^2+b^2)/2)^2/2/(b^2-a^2)) (fun x=>by dd;simp [sR];field_simp)];simp only [sR];/-> ⊢ (b ^ 2 - (a ^ 2 + b ^ 2) / 2) ^ 2 / 2 / (b ^ 2 - a ^ 2) - (a ^ 2 - (a ^ 2 + b ^ 2) / 2) ^ 2 / 2 / (b ^ 2 - a ^ 2) = 0 -/ ring
  --> ⊢ ((sR a b z h).E fun x => (x ^ 2 - (a ^ 2 + b ^ 2) / 2) ^ 2) = ((b ^ 2 - a ^ 2) / 2) ^ 2 / 3
  · rw [Seg.ftc _ (fun x=>(x^2-(a^2+b^2)/2)^3/3/(b^2-a^2)) (fun x=>by dd;simp [sR];field_simp)];simp only [sR];field_simp;/-> ⊢ (b ^ 2 * 2 - (a ^ 2 + b ^ 2)) ^ 3 - (a ^ 2 * 2 - (a ^ 2 + b ^ 2)) ^ 3 = 2 * (b ^ 2 - a ^ 2) ^ 3 -/ ring
noncomputable abbrev E2 (s t:Seg) (f:ℝ→ ℝ→ ℝ):ℝ:=s.E fun z=>t.E fun r=>f z r
lemma mono2 (s t:Seg) (f g:ℝ→ ℝ→ ℝ) (h:∀z∈Icc s.a s.b,∀r∈Icc t.a t.b,f z r≤ g z r) (cf:Continuous fun p:ℝ×ℝ=>f p.1 p.2:=by fun_prop) (cg:Continuous fun p:ℝ×ℝ=>g p.1 p.2:=by fun_prop):E2 s t f≤ E2 s t g:=s.mono fun z hz=>t.mono (h z hz)
set_option maxHeartbeats 2000000 in
lemma cell {s t:Seg} {cz cr kz kr a b:ℝ} (S:s.Good cz kz 1 1) (T:t.Good cr kr a b)
 (f fz fr ft V:ℝ→ ℝ→ ℝ) (X Y:ℝ→ ℝ) {vx vy:ℝ} (mx:s.E X=0∧s.E (fun x=>X x^2)=vx) (my:t.E Y=0∧t.E (fun x=>Y x^2)=vy)
 (O B C δ τ Γ κ m:ℝ) (hm:0< m) (hY:∀r,Y r=r^2-m) (hτ:0<τ) (hκ:0≤ κ) (g0:0≤ Γ) (g1:1/τ+δ-O≤ Γ) (k1:0≤ κ-Γ*cr) (k2:0≤ κ-Γ*cz)
 (hV:∀z∈Icc s.a s.b,∀r∈Icc t.a t.b,O+(B*Y r+C*X z)≤ V z r∧ -δ≤ B*Y r+C*X z)
 (dz:∀z r,HasDerivAt (f · r) (fz z r) z) (dr:∀r z,HasDerivAt (f z ·) (fr z r) r)
 (c1:Continuous fun p:ℝ×ℝ=>f p.1 p.2:=by fun_prop) (c2:Continuous fun p:ℝ×ℝ=>fz p.1 p.2:=by fun_prop) (c3:Continuous fun p:ℝ×ℝ=>fr p.1 p.2:=by fun_prop) (c4:Continuous fun p:ℝ×ℝ=>ft p.1 p.2:=by fun_prop) (c5:Continuous fun p:ℝ×ℝ=>V p.1 p.2:=by fun_prop) (c6:Continuous X:=by fun_prop) (c7:Continuous Y:=by fun_prop):
 (O-τ*(B^2*vy+C^2*vx))*E2 s t f^2+κ/m*E2 s t (fun z r=>r*ft z r)^2
 +(κ-Γ*cz)*(kz*((E2 s t f-t.E (f s.a ·))^2+(E2 s t f-t.E (f s.b ·))^2))
 +(κ-Γ*cr)*(kr*((a*E2 s t f-a*s.E (f · t.a))^2+(b*E2 s t f-b*s.E (f · t.b))^2))
 ≤ E2 s t fun z r=>κ*(fz z r^2+fr z r^2+ft z r^2)+V z r*f z r^2 := by
  have jz:=s.mono fun z _=>t.jen T.one (f:=(fz z ·)) (by fun_prop)
  --> jz : (s.E fun z => (t.E fun x => fz z x) ^ 2) ≤ s.E fun z => t.E fun x => fz z x ^ 2
  have jr:=t.mono fun r _=>s.jen S.one (f:=(fr · r)) (by fun_prop)
  --> jr : (t.E fun r => (s.E fun x => fr x r) ^ 2) ≤ t.E fun r => s.E fun x => fr x r ^ 2
  rw [←s.swap t fun z r=>fr z r^2] at jr
  --> jr : (t.E fun r => (s.E fun x => fr x r) ^ 2) ≤ s.E fun x => t.E fun y => fr x y ^ 2
  have Fz:=(S.flux _ _ (by fun_prop) (by fun_prop) fun z=>t.der dz z).trans jz
  --> Fz : kz * (((1 * s.E fun x => t.E fun y => f x y) - 1 * t.E fun y => f s.a y) ^ 2 + ((1 * s.E fun x => t.E fun y => f x y) - 1 * t.E fun y => f s.b y) ^ 2) ≤ s.E fun z => t.E fun x => fz z x ^ 2
  have Fr:=(T.flux _ _ (by fun_prop) (by fun_prop) fun r=>s.der dr r).trans jr
  --> Fr : kr * (((a * t.E fun x => s.E fun y => f y x) - a * s.E fun y => f y t.a) ^ 2 + ((b * t.E fun x => s.E fun y => f y x) - b * s.E fun y => f y t.b) ^ 2) ≤ s.E fun x => t.E fun y => fr x y ^ 2
  rw [←s.swap t f] at Fr
  --> Fr : kr * (((a * s.E fun x => t.E fun y => f x y) - a * s.E fun y => f y t.a) ^ 2 + ((b * s.E fun x => t.E fun y => f x y) - b * s.E fun y => f y t.b) ^ 2) ≤ …
  have Pz:=S.poin _ _ (by fun_prop) (by fun_prop) fun z=>t.der dz z
  --> Pz : (s.E fun x => (t.E fun y => f x y) ^ 2) ≤ (s.E fun x => t.E fun y => f x y) ^ 2 + cz * s.E fun x => (t.E fun y => fz x y) ^ 2
  have Pr:=s.mono fun z _=>T.poin (f z ·) (fr z ·) (by fun_prop) (by fun_prop) (dr · z)
  --> Pr : (s.E fun z => t.E fun x => f z x ^ 2) ≤ s.E fun z => (t.E fun x => f z x) ^ 2 + cr * t.E fun x => fr z x ^ 2
  rw [s.add (by fun_prop) (by fun_prop),s.mul] at Pr
  --> Pr : … ≤ (s.E fun z => (t.E fun x => f z x) ^ 2) + cr * s.E fun z => t.E fun x => fr z x ^ 2
  generalize hu:E2 s t f=u
  --> u : ℝ;  hu : E2 s t f = u
  --> ⊢ (O - τ * (B ^ 2 * vy + C ^ 2 * vx)) * u ^ 2 + … + (κ - Γ * cz) * (kz * ((u - t.E fun x => f s.a x) ^ 2 + (u - t.E fun x => f s.b x) ^ 2)) + (κ - Γ * cr) * (kr * ((a * u - a * s.E fun x => f x t.a) ^ 2 + (b * u - b * s.E fun x => f x t.b) ^ 2)) ≤ …
  generalize hv:E2 s t (fun z r=>r*ft z r)=v
  --> v : ℝ;  hv : (E2 s t fun z r => r * ft z r) = v  ⊢ … + κ / m * v ^ 2 + … + … ≤ …
  have A:=mono2 s t (fun z r=>2*(v/m)*(r*ft z r)-(v/m)^2*(Y r+m)) (fun z r=>ft z r^2) (fun z _ r _=>by rw [hY];/-> z : ℝ;  x✝¹ : z ∈ Icc s.a s.b;  r : ℝ;  x✝ : r ∈ Icc t.a t.b  ⊢ 2 * (v / m) * (r * ft z r) - (v / m) ^ 2 * (r ^ 2 - m + m) ≤ ft z r ^ 2 -/ linarith [sq_nonneg (ft z r-v/m*r)])
  --> A : (E2 s t fun z r => 2 * (v / m) * (r * ft z r) - (v / m) ^ 2 * (Y r + m)) ≤ E2 s t fun z r => ft z r ^ 2
  have P:=mono2 s t (fun z r=>(2*(O+Γ)*u)*f z r-Γ*f z r^2-(O+Γ)*u^2+u^2*(B*Y r+C*X z-τ*(B^2*Y r^2+C^2*X z^2+2*B*C*(X z*Y r)))) (fun z r=>V z r*f z r^2) (fun z hz r hr=>by
    --> z : ℝ;  hz : z ∈ Icc s.a s.b;  r : ℝ;  hr : r ∈ Icc t.a t.b
    --> ⊢ 2 * (O + Γ) * u * f z r - Γ * f z r ^ 2 - (O + Γ) * u ^ 2 + u ^ 2 * (B * Y r + C * X z - τ * (B ^ 2 * Y r ^ 2 + C ^ 2 * X z ^ 2 + 2 * B * C * (X z * Y r))) ≤ V z r * f z r ^ 2
    obtain ⟨h,k⟩:=hV z hz r hr
    --> h : O + (B * Y r + C * X z) ≤ V z r;  k : -δ ≤ B * Y r + C * X z
    have y (p q:ℝ):0≤ τ*p^2+2*p*q+1/τ*q^2:=by
      have:0≤ (τ*p+q)^2/τ:=by positivity
      refine this.trans_eq ?_;field_simp;/-> ⊢ (τ * p + q) ^ 2 = τ * p * (τ * p + q * 2) + q ^ 2 -/ ring
    linear_combination f z r^2*h+(f z r-u)^2*(k+g1)+y (u*(B*Y r+C*X z)) (f z r-u))
  --> P : (E2 s t fun z r => 2 * (O + Γ) * u * f z r - Γ * f z r ^ 2 - (O + Γ) * u ^ 2 + u ^ 2 * (B * Y r + C * X z - τ * (B ^ 2 * Y r ^ 2 + C ^ 2 * X z ^ 2 + 2 * B * C * (X z * Y r)))) ≤ E2 s t fun z r => V z r * f z r ^ 2
  simp only [E2] at hu hv
  --> hu : (s.E fun z => t.E fun r => f z r) = u;  hv : (s.E fun z => t.E fun r => r * ft z r) = v
  simp (disch:=fun_prop) only [E2,Seg.add,Seg.sub,Seg.mul,S.one,T.one,mx.1,mx.2,my.1,my.2,mul_zero,hu,hv] at A P Fz Fr Pz ⊢
  --> A : 2 * (v / m) * v - (v / m) ^ 2 * (0 + m) ≤ s.E fun z => t.E fun r => ft z r ^ 2
  --> P : (2 * (O + Γ) * u * u - Γ * s.E fun x => t.E fun x_1 => f x x_1 ^ 2) - (O + Γ) * u ^ 2 + u ^ 2 * (0 + 0 - τ * (B ^ 2 * vy + C ^ 2 * vx + 0)) ≤ s.E fun z => t.E fun r => V z r * f z r ^ 2
  --> Fz : kz * ((1 * u - 1 * t.E fun y => f s.a y) ^ 2 + (1 * u - 1 * t.E fun y => f s.b y) ^ 2) ≤ …
  --> Fr : kr * ((a * u - a * s.E fun y => f y t.a) ^ 2 + (b * u - b * s.E fun y => f y t.b) ^ 2) ≤ …
  --> Pz : (s.E fun x => (t.E fun y => f x y) ^ 2) ≤ u ^ 2 + cz * s.E fun x => (t.E fun y => fz x y) ^ 2
  --> ⊢ … ≤ κ * (((s.E fun x => t.E fun x_1 => fz x x_1 ^ 2) + s.E fun x => t.E fun x_1 => fr x x_1 ^ 2) + s.E fun x => t.E fun x_1 => ft x x_1 ^ 2) + s.E fun x => t.E fun x_1 => V x x_1 * f x x_1 ^ 2
  have A':v^2/m≤ s.E fun z=>t.E fun r=>ft z r^2:=le_trans (le_of_eq (by field_simp;ring)) A
  have:=S.c0
  --> this : 0 ≤ cz
  linear_combination P+κ*A'+mul_le_mul_of_nonneg_left Fz k2+mul_le_mul_of_nonneg_left Fr k1+Γ*(Pr+Pz+cz*jz)
end
end

-- Module B
section
section
open Real Set QM
noncomputable def sT:Seg:=⟨-π,π,fun _=>1,by linarith [pi_pos],by fun_prop,by simp⟩
lemma sTE (f):sT.E f=∫x in -π..π,f x:=by simp [Seg.E,sT]
noncomputable def tg (m:ℕ) (x:ℝ):ℝ:=if m=0 then 1 else if m=1 then cos x else sin x
noncomputable def tn (m:ℕ):ℝ:=if m=0 then 2*π else π
lemma tn0 (m):0< tn m:=by unfold tn;positivity
@[fun_prop] lemma tgc (m):Continuous (tg m):=by unfold tg;split_ifs <;> fun_prop
lemma tgo {m n} (h:m<3) (k:n<3):∫x in -π..π,tg m x*tg n x=if m=n then tn m else 0:=by
  have:∫x in -π..π,cos x*sin x=0:=by simp [mul_comm (cos _),integral_sin_mul_cos₁]
  interval_cases m <;> interval_cases n <;> simp [tg,tn,←sq,this,integral_sin_mul_cos₁,two_mul]
noncomputable def fc (m:ℕ) (f:ℝ→ ℝ):ℝ:=(√(tn m))⁻¹*sT.E fun x=>tg m x*f x
lemma pars {f:ℝ→ ℝ} (c:Continuous f):HasSum (fun n:ℤ=>(sT.E (fun x=>cos (n*x)*f x)^2+sT.E (fun x=>sin (n*x)*f x)^2)) (2*π*sT.E fun x=>f x^2):=by
  have l:-π<π:=sT.lt
  have cc:Continuous fun x=>(f x:ℂ):=by fun_prop
  have H:=(hasSum_sq_fourierCoeffOn l (f:=fun x=>(f x:ℂ)) ((memLp_two_iff_integrable_sq_norm cc.aestronglyMeasurable).2 (Continuous.integrableOn_Ioc (by fun_prop)))).mul_left ((2*π)^2)
  --> H : HasSum (fun i => (2 * π) ^ 2 * ‖fourierCoeffOn l (fun x => ↑(f x)) i‖ ^ 2) ((2 * π) ^ 2 * (π - -π)⁻¹ • ∫ (x : ℝ) in -π..π, ‖↑(f x)‖ ^ 2)
  have e (n:ℤ):fourierCoeffOn l (fun x=>(f x:ℂ)) n=(1/(π- -π))•((sT.E (fun x=>cos (n*x)*f x):ℂ)-(sT.E (fun x=>sin (n*x)*f x):ℂ)*Complex.I):=by
    rw [fourierCoeffOn_eq_integral,sTE,sTE,←intervalIntegral.integral_ofReal,←intervalIntegral.integral_ofReal,←intervalIntegral.integral_mul_const,←intervalIntegral.integral_sub (by ii) (by ii)]
    --> ⊢ (1 / (π - -π)) • ∫ (x : ℝ) in -π..π, (fourier (-n)) ↑x • ↑(f x) = (1 / (π - -π)) • ∫ (x : ℝ) in -π..π, ↑(cos (↑n * x) * f x) - ↑(sin (↑n * x) * f x) * Complex.I
    congr 2;ext x
    --> x : ℝ  ⊢ (fourier (-n)) ↑x • ↑(f x) = ↑(cos (↑n * x) * f x) - ↑(sin (↑n * x) * f x) * Complex.I
    rw [fourier_coe_apply,show 2*(π:ℂ)*Complex.I*((-n:ℤ):ℂ)*x/((π- -π:ℝ):ℂ)=(-(n*x))*Complex.I by
      rw [show π- -π=2*π by ring];push_cast;field_simp,Complex.exp_mul_I]
    --> ⊢ (Complex.cos (-(↑n * ↑x)) + Complex.sin (-(↑n * ↑x)) * Complex.I) • ↑(f x) = …
    simp;/-> ⊢ (Complex.cos (↑n * ↑x) + -(Complex.sin (↑n * ↑x) * Complex.I)) * ↑(f x) = Complex.cos (↑n * ↑x) * ↑(f x) - Complex.sin (↑n * ↑x) * ↑(f x) * Complex.I -/ ring
  convert H using 1
  --> ⊢ instAddCommMonoid = CommRing.toNonUnitalCommRing.toNonUnitalNonAssocCommRing.toNonUnitalNonAssocSemiring.toAddCommMonoid
  all_goals try rfl
  --> ⊢ … = fun i => (2 * π) ^ 2 * ‖fourierCoeffOn l (fun x => ↑(f x)) i‖ ^ 2
  · ext n;rw [e,norm_smul,mul_pow ‖_‖,Complex.sq_norm,Complex.normSq_apply];simp [←two_mul,abs_of_pos pi_pos];/-> n : ℤ  ⊢ … = (2 * π) ^ 2 * ((π⁻¹ * 2⁻¹) ^ 2 * (((sT.E fun x => cos (↑n * x) * f x) * sT.E fun x => cos (↑n * x) * f x) + (sT.E fun x => sin (↑n * x) * f x) * sT.E fun x => sin (↑n * x) * f x)) -/ field_simp
  --> ⊢ (2 * π * sT.E fun x => f x ^ 2) = (2 * π) ^ 2 * (π - -π)⁻¹ • ∫ (x : ℝ) in -π..π, ‖↑(f x)‖ ^ 2
  · simp [sTE,←two_mul];/-> ⊢ 2 * π * ∫ (x : ℝ) in -π..π, f x ^ 2 = (2 * π) ^ 2 * (π⁻¹ * 2⁻¹ * ∫ (x : ℝ) in -π..π, f x ^ 2) -/ field_simp
lemma wirt {f g:ℝ→ ℝ} (c:Continuous f) (k:Continuous g) (d:∀x,HasDerivAt f (g x) x) (p:f (-π)=f π):
 4*sT.E (fun x=>f x^2)-4*fc 0 f^2-3*fc 1 f^2-3*fc 2 f^2≤ sT.E fun x=>g x^2:=by
  have a (n:ℤ):sT.E (fun x=>cos (n*x)*g x)=n*sT.E fun x=>sin (n*x)*f x:=by
    rw [←sub_eq_zero,←Seg.mul,←Seg.sub _ (by fun_prop) (by fun_prop),sTE,intervalIntegral.integral_eq_sub_of_hasDerivAt (fun x _=>((((hasDerivAt_id' x).const_mul (n:ℝ)).cos).fun_mul (d x)).congr_deriv (by ring)) (by ii)];/-> ⊢ cos (↑n * π) * f π - cos (↑n * -π) * f (-π) = 0 -/ simp [p]
  have b (n:ℤ):sT.E (fun x=>sin (n*x)*g x)=(-n)*sT.E fun x=>cos (n*x)*f x:=by
    rw [←sub_eq_zero,←Seg.mul,←Seg.sub _ (by fun_prop) (by fun_prop),sTE,intervalIntegral.integral_eq_sub_of_hasDerivAt (fun x _=>((((hasDerivAt_id' x).const_mul (n:ℝ)).sin).fun_mul (d x)).congr_deriv (by ring)) (by ii)];/-> ⊢ sin (↑n * π) * f π - sin (↑n * -π) * f (-π) = 0 -/ simp [p]
  have H:=sum_le_hasSum ({0,1,-1}:Finset ℤ) (fun n hn=>by
    --> n : ℤ;  hn : n ∉ {0, 1, -1}
    --> ⊢ 0 ≤ (sT.E fun x => cos (↑n * x) * g x) ^ 2 + (sT.E fun x => sin (↑n * x) * g x) ^ 2 - 4 * ((sT.E fun x => cos (↑n * x) * f x) ^ 2 + (sT.E fun x => sin (↑n * x) * f x) ^ 2)
    have:(4:ℝ)≤ (n:ℝ)^2:=by
      have:n≤  -2∨2≤ n:=by simp at hn;/-> hn : ¬n = 0 ∧ ¬n = 1 ∧ ¬n = -1 -/ omega
      norm_cast;/-> ⊢ 4 ≤ n ^ 2 -/ rcases this with h|h <;> nlinarith
    rw [a,b];linear_combination (sT.E (fun x=>cos (n*x)*f x)^2+sT.E (fun x=>sin (n*x)*f x)^2)*this) ((pars k).sub ((pars c).mul_left 4))
  --> H : ∑ i ∈ {0, 1, -1}, ((sT.E fun x => cos (↑i * x) * g x) ^ 2 + (sT.E fun x => sin (↑i * x) * g x) ^ 2 - 4 * ((sT.E fun x => cos (↑i * x) * f x) ^ 2 + (sT.E fun x => sin (↑i * x) * f x) ^ 2)) ≤ (2 * π * sT.E fun x => g x ^ 2) - 4 * (2 * π * sT.E fun x => f x ^ 2)
  simp only [a,b] at H
  --> H : ∑ x ∈ {0, 1, -1}, ((↑x * sT.E fun x_1 => sin (↑x * x_1) * f x_1) ^ 2 + (-↑x * sT.E fun x_1 => cos (↑x * x_1) * f x_1) ^ 2 - 4 * ((sT.E fun x_1 => cos (↑x * x_1) * f x_1) ^ 2 + (sT.E fun x_1 => sin (↑x * x_1) * f x_1) ^ 2)) ≤ …
  simp only [fc,mul_pow,inv_pow,sq_sqrt (tn0 _).le]
  --> ⊢ (4 * sT.E fun x => f x ^ 2) - 4 * ((tn 0)⁻¹ * (sT.E fun x => tg 0 x * f x) ^ 2) - 3 * ((tn 1)⁻¹ * (sT.E fun x => tg 1 x * f x) ^ 2) - 3 * ((tn 2)⁻¹ * (sT.E fun x => tg 2 x * f x) ^ 2) ≤ sT.E fun x => g x ^ 2
  simp [tg,tn,sTE] at H ⊢
  --> ⊢ 4 * ∫ (x : ℝ) in -π..π, f x ^ 2 ≤ (∫ (x : ℝ) in -π..π, g x ^ 2) + 3 * (π⁻¹ * (∫ (x : ℝ) in -π..π, sin x * f x) ^ 2) + 3 * (π⁻¹ * (∫ (x : ℝ) in -π..π, cos x * f x) ^ 2) + 4 * (π⁻¹ * 2⁻¹ * (∫ (x : ℝ) in -π..π, f x) ^ 2)
  field_simp;/-> ⊢ (4 * π * ∫ (x : ℝ) in -π..π, f x ^ 2) * 2 ≤ ((π * ∫ (x : ℝ) in -π..π, g x ^ 2) + 3 * … + 3 * …) * 2 + 4 * (∫ (x : ℝ) in -π..π, f x) ^ 2 -/ linarith
lemma fcl (m) {f g:ℝ→ ℝ} (a:ℝ) (c:Continuous f) (k:Continuous g):fc m (fun x=>a*f x-g x)=a*fc m f-fc m g:=by
  simp (disch:=fun_prop) only [fc,mul_sub,mul_left_comm _ a,Seg.sub,Seg.mul]
noncomputable def rem (f:ℝ→ ℝ) (x:ℝ):ℝ:=f x-∑m∈Finset.range 3,(fc m f*(√(tn m))⁻¹)*tg m x
@[fun_prop] lemma remc {f} (c:Continuous f):Continuous (rem f):=by unfold rem;/-> ⊢ Continuous fun x => f x - ∑ m ∈ Finset.range 3, fc m f * (√(tn m))⁻¹ * tg m x -/ fun_prop
lemma rem1 {f} (c:Continuous f):sT.E (fun x=>rem f x^2)=sT.E (fun x=>f x^2)-∑m∈Finset.range 3,fc m f^2:=by
  let a m:=fc m f*(√(tn m))⁻¹
  have e x:rem f x^2=f x^2-∑m∈Finset.range 3,a m*(2*(tg m x*f x)-∑n∈Finset.range 3,a n*(tg m x*tg n x)):=by
    simp only [rem,Finset.sum_range_succ,Finset.sum_range_zero,a];ring
  simp (disch:=intros;fun_prop) only [e,Seg.sub,Seg.sum,Seg.mul]
  --> ⊢ (sT.E fun x => f x ^ 2) - ∑ x ∈ Finset.range 3, a x * ((2 * sT.E fun x_1 => tg x x_1 * f x_1) - ∑ x_1 ∈ Finset.range 3, a x_1 * sT.E fun x_2 => tg x x_2 * tg x_1 x_2) = …
  congr 1;refine Finset.sum_congr rfl fun m hm=>?_
  --> m : ℕ;  hm : m ∈ Finset.range 3
  --> ⊢ a m * ((2 * sT.E fun x => tg m x * f x) - ∑ x ∈ Finset.range 3, a x * sT.E fun x_1 => tg m x_1 * tg x x_1) = fc m f ^ 2
  rw [Finset.sum_congr rfl fun n hn=>by rw [sTE,tgo (Finset.mem_range.1 hm) (Finset.mem_range.1 hn)]]
  --> ⊢ a m * ((2 * sT.E fun x => tg m x * f x) - ∑ n ∈ Finset.range 3, a n * if m = n then tn m else 0) = fc m f ^ 2
  simp only [mul_ite,mul_zero,Finset.sum_ite_eq,hm,if_true,a,fc]
  --> ⊢ ((√(tn m))⁻¹ * sT.E fun x => tg m x * f x) * (√(tn m))⁻¹ * ((2 * sT.E fun x => tg m x * f x) - ((√(tn m))⁻¹ * sT.E fun x => tg m x * f x) * (√(tn m))⁻¹ * tn m) = ((√(tn m))⁻¹ * sT.E fun x => tg m x * f x) ^ 2
  have:=tn0 m
  --> this : 0 < tn m
  field_simp;rw [sq_sqrt this.le];/-> ⊢ (sT.E fun x => tg m x * f x) ^ 2 * (tn m * 2 - tn m) = tn m * (sT.E fun x => tg m x * f x) ^ 2 -/ ring
lemma rem2 {f g} (a:ℝ) (c:Continuous f) (k:Continuous g):sT.E (fun x=>(a*rem f x-rem g x)^2)=sT.E (fun x=>(a*f x-g x)^2)-∑m∈Finset.range 3,(a*fc m f-fc m g)^2:=by
  simp only [←fcl _ a c k];rw [←rem1 (by fun_prop)]
  --> ⊢ (sT.E fun x => (a * rem f x - rem g x) ^ 2) = sT.E fun x => rem (fun x => a * f x - g x) x ^ 2
  congr 1;ext x;simp only [rem,fcl _ a c k,Finset.sum_range_succ,Finset.sum_range_zero];/-> x : ℝ  ⊢ (a * (f x - (0 + fc 0 f * (√(tn 0))⁻¹ * tg 0 x + fc 1 f * (√(tn 1))⁻¹ * tg 1 x + fc 2 f * (√(tn 2))⁻¹ * tg 2 x)) - (g x - (0 + fc 0 g * (√(tn 0))⁻¹ * tg 0 x + fc 1 g * (√(tn 1))⁻¹ * tg 1 x + fc 2 g * (√(tn 2))⁻¹ * tg 2 x))) ^ 2 = (a * f x - g x - (0 + (a * fc 0 f - fc 0 g) * (√(tn 0))⁻¹ * tg 0 x + (a * fc 1 f - fc 1 g) * (√(tn 1))⁻¹ * tg 1 x + (a * fc 2 f - fc 2 g) * (√(tn 2))⁻¹ * tg 2 x)) ^ 2 -/ ring
noncomputable def cyl (t z r:ℝ):Space:=!₂[r*cos t,r*sin t,z]
def ss (x:Space):ℝ:=x 0^2+x 1^2
lemma ssc (t z r):ss (cyl t z r)=r^2:=by simp [ss,cyl,mul_pow,←mul_add]
lemma cy2 (t z r):cyl t z r 2=z:=rfl
lemma cylInt {G:Space→ ℝ} (h:Integrable G):∫x,G x=∫z,∫p in Ioi (0:ℝ)×ˢ Ioo (-π) π,p.1*G (cyl p.2 z p.1):=by
  have flat : MeasurePreserving fun p : ℝ × ℝ × ℝ => (!₂[p.2.1, p.2.2, p.1] : Space) := by
    have := (PiLp.volume_preserving_toLp (Fin 3)).comp
      ((volume_preserving_piFinSuccAbove (fun _ : Fin 3 => ℝ) 2).symm.comp
        ((MeasurePreserving.id volume).prod (volume_preserving_finTwoArrow ℝ).symm))
    --> this : MeasurePreserving (WithLp.toLp 2 ∘ ⇑(MeasurableEquiv.piFinSuccAbove (fun x => ℝ) 2).symm ∘ Prod.map id ⇑MeasurableEquiv.finTwoArrow.symm) (volume.prod volume) volume
    refine this.congr (Continuous.measurable (by fun_prop)) (.of_forall fun p => ?_)
    --> p : ℝ × ℝ × ℝ
    --> ⊢ (WithLp.toLp 2 ∘ ⇑(MeasurableEquiv.piFinSuccAbove (fun x => ℝ) 2).symm ∘ Prod.map id ⇑MeasurableEquiv.finTwoArrow.symm) p = (fun p => !₂[p.2.1, p.2.2, p.1]) p
    ext i
    --> i : Fin 3  ⊢ (… p).ofLp i = ((fun p => !₂[p.2.1, p.2.2, p.1]) p).ofLp i
    fin_cases i <;> rfl
  have i:=flat.integrable_comp_of_integrable h
  --> i : Integrable (G ∘ fun p => !₂[p.2.1, p.2.2, p.1]) volume
  rw [←flat.map_eq] at h ⊢
  --> h : Integrable G (Measure.map (fun p => !₂[p.2.1, p.2.2, p.1]) volume)
  --> ⊢ ∫ (x : Space), G x ∂Measure.map (fun p => !₂[p.2.1, p.2.2, p.1]) volume = …
  rw [integral_map flat.aemeasurable h.1]
  --> ⊢ ∫ (x : ℝ × ℝ × ℝ), G !₂[x.2.1, x.2.2, x.1] ∂volume = …
  refine (integral_prod _ i).trans ?_
  --> ⊢ ∫ (x : ℝ) (y : ℝ × ℝ), (G ∘ fun p => !₂[p.2.1, p.2.2, p.1]) (x, y) = …
  congr 1;ext z;/-> z : ℝ  ⊢ ∫ (y : ℝ × ℝ), … (z, y) = … -/ exact (integral_comp_polarCoord_symm _).symm
lemma annulus {a b:ℝ} (z:0≤ a) (l:a≤ b) (G g:ℝ×ℝ→ ℝ) (c:Continuous g) (h:∀p∈Ioi (0:ℝ)×ˢ Ioo (-π) π,G p=if a^2≤ p.1^2∧p.1^2< b^2 then g p else 0):
 ∫p in Ioi (0:ℝ)×ˢ Ioo (-π) π,G p=∫r in a..b,∫t in -π..π,g (r,t):=by
  rw [setIntegral_congr_fun (g:=(Ico a b×ˢ univ).indicator g) (measurableSet_Ioi.prod measurableSet_Ioo) (fun p hp=>by
    --> p : ℝ × ℝ;  hp : p ∈ Ioi 0 ×ˢ Ioo (-π) π  ⊢ G p = (Ico a b ×ˢ univ).indicator g p
    have k:0≤ p.1:=le_of_lt hp.1
    simp [h p hp,indicator,sq_le_sq₀ z k,sq_lt_sq₀ k (z.trans l)]),setIntegral_indicator (measurableSet_Ico.prod .univ),prod_inter_prod,inter_univ]
  --> ⊢ ∫ (x : ℝ × ℝ) in (Ioi 0 ∩ Ico a b) ×ˢ Ioo (-π) π, g x ∂volume = …
  refine (setIntegral_prod g ((c.continuousOn.integrableOn_compact (isCompact_Icc.prod isCompact_Icc)).mono_set (prod_mono (inter_subset_right.trans Ico_subset_Icc_self) Ioo_subset_Icc_self))).trans ?_
  --> ⊢ ∫ (x : ℝ) in Ioi 0 ∩ Ico a b, ∫ (y : ℝ) in Ioo (-π) π, g (x, y) ∂volume ∂volume = …
  simp only [←integral_Ioc_eq_integral_Ioo,intervalIntegral.integral_of_le l,intervalIntegral.integral_of_le (show -π≤ π from sT.lt.le)]
  --> ⊢ ∫ (x : ℝ) in Ioi 0 ∩ Ico a b, ∫ (y : ℝ) in Ioc (-π) π, g (x, y) ∂volume ∂volume = ∫ (r : ℝ) in Ioc a b, ∫ (t : ℝ) in Ioc (-π) π, g (r, t) ∂volume ∂volume
  apply setIntegral_congr_set
  --> ⊢ Ioi 0 ∩ Ico a b =ᵐ[volume] Ioc a b
  have:=ae_eq_set_inter (ae_eq_refl (μ:=volume) (Ioi (0:ℝ))) (Ico_ae_eq_Ioc (a:=a) (b:=b))
  --> this : Ioi 0 ∩ Ico a b =ᵐ[volume] Ioi 0 ∩ Ioc a b
  rwa [inter_eq_right.2 (show Ioc a b⊆Ioi 0 from fun x h=>z.trans_lt h.1)] at this
noncomputable def bx (a b c d:ℝ) (x:Space):ℝ:=if (c≤ x 2∧x 2< d)∧a^2≤ ss x∧ss x< b^2 then 1 else 0
def ax (z:ℝ):Space:=!₂[0,0,z]
lemma nax (x:Space) (z):‖x-ax z‖^2=ss x+(x 2-z)^2:=by simp [EuclideanSpace.norm_sq_eq,Fin.sum_univ_three,ax,ss]
@[fun_prop] lemma bxr (a b c d):Rapid (bx a b c d):=by
  refine ⟨Measurable.ite (by unfold ss;apply measurableSet_setOf.2;fun_prop) measurable_const measurable_const,fun n=>⟨(1+√(b^2+c^2+d^2))^n,fun x=>?_⟩⟩
  --> n : ℕ;  x : Space  ⊢ (1 + ‖x‖) ^ n * |bx a b c d x| ≤ (1 + √(b ^ 2 + c ^ 2 + d ^ 2)) ^ n
  unfold bx;split_ifs with h
  --> h : (c ≤ x.ofLp 2 ∧ x.ofLp 2 < d) ∧ a ^ 2 ≤ ss x ∧ ss x < b ^ 2
  --> ⊢ (1 + ‖x‖) ^ n * |1| ≤ (1 + √(b ^ 2 + c ^ 2 + d ^ 2)) ^ n
  · rw [abs_one,mul_one];gcongr;apply le_sqrt_of_sq_le
    --> ⊢ ‖x‖ ^ 2 ≤ b ^ 2 + c ^ 2 + d ^ 2
    obtain ⟨⟨h,k⟩,_,l⟩:=h
    --> h : c ≤ x.ofLp 2;  k : x.ofLp 2 < d;  left✝ : a ^ 2 ≤ ss x;  l : ss x < b ^ 2
    simp [EuclideanSpace.norm_sq_eq,Fin.sum_univ_three,ss] at l ⊢
    --> l : x.ofLp 0 ^ 2 + x.ofLp 1 ^ 2 < b ^ 2
    --> ⊢ x.ofLp 0 ^ 2 + x.ofLp 1 ^ 2 + x.ofLp 2 ^ 2 ≤ b ^ 2 + c ^ 2 + d ^ 2
    rcases le_total 0 (x 2) with o|o <;> nlinarith [sq_nonneg c,sq_nonneg d]
  --> h : ¬((c ≤ x.ofLp 2 ∧ x.ofLp 2 < d) ∧ a ^ 2 ≤ ss x ∧ ss x < b ^ 2)
  --> ⊢ (1 + ‖x‖) ^ n * |0| ≤ (1 + √(b ^ 2 + c ^ 2 + d ^ 2)) ^ n
  · rw [abs_zero,mul_zero];/-> ⊢ 0 ≤ (1 + √(b ^ 2 + c ^ 2 + d ^ 2)) ^ n -/ positivity
lemma bxInt (a b c d z l k) {G:Space→ ℝ} (w:Weight G) (g:ℝ→ ℝ→ ℝ→ ℝ) (cg:Continuous fun p:ℝ×ℝ×ℝ=>g p.1 p.2.1 p.2.2) (h:∀t∈Ioo (-π) π,∀z,∀r>0,G (cyl t z r)=g t z r):
 ∫x,bx a b c d x*G x=(d-c)*((b^2-a^2)/2)*sT.E fun t=>E2 (sZ c d k) (sR a b z l) (g t):=by
  rw [cylInt (by fun_prop)]
  --> ⊢ ∫ (z : ℝ), ∫ (p : ℝ × ℝ) in Ioi 0 ×ˢ Ioo (-π) π, p.1 * (bx a b c d (cyl p.2 z p.1) * G (cyl p.2 z p.1)) = …
  trans ∫y,(Ico c d).indicator (fun y=>∫r in a..b,∫t in -π..π,r*g t y r) y
  --> ⊢ … = ∫ (y : ℝ), (Ico c d).indicator (fun y => ∫ (r : ℝ) in a..b, ∫ (t : ℝ) in -π..π, r * g t y r) y
  · congr 1;ext y
    --> y : ℝ
    --> ⊢ ∫ (p : ℝ × ℝ) in Ioi 0 ×ˢ Ioo (-π) π, p.1 * (bx a b c d (cyl p.2 y p.1) * G (cyl p.2 y p.1)) = …
    by_cases hy:c≤ y∧y< d
    --> hy : c ≤ y ∧ y < d
    · rw [indicator_of_mem (show y∈Ico c d from hy)]
      --> ⊢ ∫ (p : ℝ × ℝ) in Ioi 0 ×ˢ Ioo (-π) π, p.1 * (bx a b c d (cyl p.2 y p.1) * G (cyl p.2 y p.1)) = ∫ (r : ℝ) in a..b, ∫ (t : ℝ) in -π..π, r * g t y r
      exact annulus z l.le _ (fun p=>p.1*g p.2 y p.1) (by fun_prop) fun p hp=>by simp [bx,ssc,cy2,hy,h _ hp.2 _ _ hp.1]
    --> hy : ¬(c ≤ y ∧ y < d)
    · simp [bx,cy2,hy,indicator]
  --> ⊢ ∫ (y : ℝ), (Ico c d).indicator (fun y => ∫ (r : ℝ) in a..b, ∫ (t : ℝ) in -π..π, r * g t y r) y = …
  rw [integral_indicator measurableSet_Ico,integral_Ico_eq_integral_Ioc,←intervalIntegral.integral_of_le k.le]
  --> ⊢ ∫ (x : ℝ) in c..d, ∫ (r : ℝ) in a..b, ∫ (t : ℝ) in -π..π, r * g t x r = …
  unfold E2
  --> ⊢ … = (d - c) * ((b ^ 2 - a ^ 2) / 2) * sT.E fun t => (sZ c d k).E fun z_1 => (sR a b z l).E fun r => g t z_1 r
  rw [sT.swap _ fun t y=>(sR a b z l).E fun r=>g t y r]
  --> ⊢ … = (d - c) * ((b ^ 2 - a ^ 2) / 2) * (sZ c d k).E fun y => sT.E fun x => (sR a b z l).E fun r => g x y r
  have e y:=sT.swap (sR a b z l) fun t r=>g t y r
  --> e : ∀ (y : ℝ), (sT.E fun x => (sR a b z l).E fun y_1 => g x y y_1) = (sR a b z l).E fun y_1 => sT.E fun x => g x y y_1
  simp only [e]
  --> ⊢ … = (d - c) * ((b ^ 2 - a ^ 2) / 2) * (sZ c d k).E fun y => (sR a b z l).E fun y_1 => sT.E fun x => g x y y_1
  have p:0< b^2-a^2:=by nlinarith
  have q:=sub_pos.2 k
  --> q : 0 < d - c
  simp only [Seg.E,sT,sR,sZ,div_mul_eq_mul_div,one_mul,intervalIntegral.integral_div,intervalIntegral.integral_const_mul]
  --> ⊢ ∫ (x : ℝ) in c..d, ∫ (r : ℝ) in a..b, r * ∫ (x_1 : ℝ) in -π..π, g x_1 x r = (d - c) * ((b ^ 2 - a ^ 2) / 2) * ((∫ (x : ℝ) in c..d, ∫ (x_1 : ℝ) in a..b, x_1 * ∫ (x_2 : ℝ) in -π..π, g x_2 x x_1) / ((b ^ 2 - a ^ 2) / 2) / (d - c))
  field_simp
noncomputable def ang (m:ℕ) (x:Space):ℝ:=tg m (Complex.arg (x 0+x 1*Complex.I))
@[fun_prop] lemma angs (m):Slow (ang m):=.of_bounded ((tgc m).measurable.comp (Complex.measurable_arg.comp (by fun_prop))) 1 fun x=>by
  --> ⊢ |ang m x| ≤ 1
  unfold ang tg;/-> ⊢ |if m = 0 then 1 else if m = 1 then cos (↑(x.ofLp 0) + ↑(x.ofLp 1) * Complex.I).arg else sin (↑(x.ofLp 0) + ↑(x.ofLp 1) * Complex.I).arg| ≤ 1 -/ split_ifs <;> simp only [abs_one,le_refl,abs_cos_le_one,abs_sin_le_one]
lemma angc (m z) {t r} (h:t∈Ioo (-π) π) (k:0< r):ang m (cyl t z r)=tg m t:=by
  unfold ang;congr 1
  --> ⊢ (↑((cyl t z r).ofLp 0) + ↑((cyl t z r).ofLp 1) * Complex.I).arg = t
  refine Eq.trans ?_ (Complex.arg_mul_cos_add_sin_mul_I k (Ioo_subset_Ioc_self h))
  --> ⊢ … = (↑r * (Complex.cos ↑t + Complex.sin ↑t * Complex.I)).arg
  congr 1;simp [cyl];/-> ⊢ ↑r * Complex.cos ↑t + ↑r * Complex.sin ↑t * Complex.I = ↑r * (Complex.cos ↑t + Complex.sin ↑t * Complex.I) -/ ring
lemma chain {u:Space→ ℝ} (h:Test u) {a b c:ℝ→ ℝ} {p q r x:ℝ} (A:HasDerivAt a p x) (B:HasDerivAt b q x) (C:HasDerivAt c r x):
 HasDerivAt (fun x=>u !₂[a x,b x,c x]) (p*pd (unit 0) u !₂[a x,b x,c x]+q*pd (unit 1) u !₂[a x,b x,c x]+r*pd (unit 2) u !₂[a x,b x,c x]) x:=by
  have e (a b c:ℝ):!₂[a,b,c]=a•unit 0+b•unit 1+c•unit 2:=by ext i;/-> i : Fin 3  ⊢ !₂[a, b, c].ofLp i = (a • QM.unit 0 + b • QM.unit 1 + c • QM.unit 2).ofLp i -/ fin_cases i <;> simp [QM.unit]
  simp only [e]
  --> ⊢ HasDerivAt (fun x => u (a x • QM.unit 0 + b x • QM.unit 1 + c x • QM.unit 2)) (p * pd (QM.unit 0) u (a x • QM.unit 0 + b x • QM.unit 1 + c x • QM.unit 2) + q * pd (QM.unit 1) u (a x • QM.unit 0 + b x • QM.unit 1 + c x • QM.unit 2) + r * pd (QM.unit 2) u (a x • QM.unit 0 + b x • QM.unit 1 + c x • QM.unit 2)) x
  exact ((h.smooth.differentiable (by simp) _).hasFDerivAt.comp_hasDerivAt x (((A.smul_const (unit 0)).fun_add (B.smul_const (unit 1))).fun_add (C.smul_const (unit 2)))).congr_deriv (by simp [pd])
noncomputable def tc (s:ℝ):ℝ:=33/100+3/100*s+3/10000*s^4
noncomputable def tb (k:Fin 3) (x:Space):ℝ:=tc (ss x)+2*x k^2*(3/100+12/10000*ss x^3)
noncomputable def tB (x:Space):ℝ:=tb 0 x+tb 1 x-ss x*tc (ss x)^2
@[fun_prop] lemma sss:Slow ss:=by unfold ss;/-> ⊢ Slow fun x => x.ofLp 0 ^ 2 + x.ofLp 1 ^ 2 -/ fun_prop
@[fun_prop] lemma tBs:Slow tB:=by unfold tB tb tc;/-> ⊢ Slow fun x => 33 / 100 + 3 / 100 * ss x + 3 / 10000 * ss x ^ 4 + 2 * x.ofLp 0 ^ 2 * (3 / 100 + 12 / 10000 * ss x ^ 3) + (33 / 100 + 3 / 100 * ss x + 3 / 10000 * ss x ^ 4 + 2 * x.ofLp 1 ^ 2 * (3 / 100 + 12 / 10000 * ss x ^ 3)) - ss x * (33 / 100 + 3 / 100 * ss x + 3 / 10000 * ss x ^ 4) ^ 2 -/ fun_prop
lemma tBl (x) (h:ss x≤ 2.2^2):0.6≤ tB x:=by
  have z:0≤ ss x:=by unfold ss;/-> ⊢ 0 ≤ x.ofLp 0 ^ 2 + x.ofLp 1 ^ 2 -/ positivity
  have e:tB x=2*tc (ss x)+2*ss x*(3/100+12/10000*ss x^3)-ss x*tc (ss x)^2:=by unfold tB tb ss;ring
  rw [e];generalize ss x=s at h z
  --> s : ℝ;  h : s ≤ 2.2 ^ 2;  z : 0 ≤ s
  --> ⊢ 0.6 ≤ 2 * tc s + 2 * s * (3 / 100 + 12 / 10000 * s ^ 3) - s * tc s ^ 2
  have k:0≤ 121/25-s:=by linarith
  have:0≤ (457763671875/11119834626984462962)*s^0*(121/25-s)^9+(36238037109375/88958677015875703696)*s^1*(121/25-s)^8+(64879306640625/44479338507937851848)*s^2*(121/25-s)^7+(195034297265625/88958677015875703696)*s^3*(121/25-s)^6+(56829963515625/44479338507937851848)*s^4*(121/25-s)^5+(154004523331275/177917354031751407392)*s^5*(121/25-s)^4+(476268439497111/177917354031751407392)*s^6*(121/25-s)^3+(611151355847433/177917354031751407392)*s^7*(121/25-s)^2+(310597822466133/177917354031751407392)*s^8*(121/25-s)^1+(116607661083369916671/555991731349223148100000000)*s^9*(121/25-s)^0:=by positivity
  unfold tc;/-> ⊢ 0.6 ≤ 2 * (33 / 100 + 3 / 100 * s + 3 / 10000 * s ^ 4) + … - s * (33 / 100 + 3 / 100 * s + 3 / 10000 * s ^ 4) ^ 2 -/ linarith
lemma tailI {u:Space→ ℝ} (h:Test u) (χ:ℝ→ ℝ) (p:∀z,0≤ χ z) (s:Slow fun x:Space=>χ (x 2)):0≤ ∫x,χ (x 2)*(gradSq u x-tB x*u x^2):=by
  obtain ⟨X,hX⟩:∃X:Space→ ℝ,∀x,χ (x 2)=X x:=⟨_,fun _=>rfl⟩
  simp only [hX] at s ⊢
  --> s : Slow fun x => X x  ⊢ 0 ≤ ∫ (x : Space), X x * (gradSq u x - tB x * u x ^ 2)
  let F (k:Fin 3) (x:Space):=X x*(x k*tc (ss x))*(2*(u x*pd (unit k) u x))+X x*tb k x*(u x*u x)
  have iF k:Integrable (F k):=by unfold F tb tc;/-> ⊢ Integrable (fun x => X x * (x.ofLp k * (33 / 100 + 3 / 100 * ss x + 3 / 10000 * ss x ^ 4)) * (2 * (u x * pd (QM.unit k) u x)) + X x * (33 / 100 + 3 / 100 * ss x + 3 / 10000 * ss x ^ 4 + 2 * x.ofLp k ^ 2 * (3 / 100 + 12 / 10000 * ss x ^ 3)) * (u x * u x)) volume -/ fun_prop
  have H (k:Fin 3) (hk:k=0∨k=1):∫x,F k x=0:=by
    have w:WeakDeriv (unit k) (fun x=>X x*(x k*tc (ss x))) (fun x=>X x*tb k x):=by
      refine .of_lines (by unfold tc;fun_prop) (by unfold tb tc;fun_prop) (.of_forall fun x=>?_)
      --> x : Space
      --> ⊢ (Continuous fun t => X (x + t • QM.unit k) * ((x + t • QM.unit k).ofLp k * tc (ss (x + t • QM.unit k)))) ∧ {t | ¬HasDerivAt (fun t => X (x + t • QM.unit k) * ((x + t • QM.unit k).ofLp k * tc (ss (x + t • QM.unit k)))) (X (x + t • QM.unit k) * tb k (x + t • QM.unit k)) t}.Countable
      have d (t:ℝ):HasDerivAt (fun t:ℝ=>X (x+t•unit k)*((x+t•unit k) k*tc (ss (x+t•unit k)))) (X (x+t•unit k)*tb k (x+t•unit k)) t:=by
        rcases hk with rfl|rfl <;> simp [←hX,QM.unit,tb,tc,ss] <;>
          (refine (DifferentiableAt.hasDerivAt (by fun_prop)).congr_deriv ?_;dd;simp only [deriv_const_add_id];push_cast;ring)
      exact ⟨continuous_iff_continuousAt.2 fun t=>(d t).continuousAt,countable_empty.mono fun t ht=>ht (d t)⟩
    have:=w.by_parts (fun x=>u x*u x) (by fun_prop)
    --> this : ∫ (x : Space), X x * (x.ofLp k * tc (ss x)) * pd (QM.unit k) (fun x => u x * u x) x = -∫ (x : Space), X x * tb k x * (u x * u x)
    have du:=h.smooth.differentiable (by simp)
    --> du : Differentiable ℝ u
    simp only [pd_mul (du _) (du _),mul_comm (pd _ _ _) (u _),←two_mul] at this
    --> this : ∫ (x : Space), X x * (x.ofLp k * tc (ss x)) * (2 * (u x * pd (QM.unit k) u x)) = …
    unfold F;rw [integral_add (by unfold tc;fun_prop) (by unfold tb tc;fun_prop),this];/-> ⊢ (-∫ (x : Space), X x * tb k x * (u x * u x)) + ∫ (a : Space), X a * tb k a * (u a * u a) = 0 -/ ring
  have:∫x,-(F 0 x+F 1 x)=0:=by rw [integral_neg,integral_add (iF 0) (iF 1),H,H] <;> simp
  refine this.ge.trans (integral_mono ((iF 0).add (iF 1)).neg (by unfold gradSq;fun_prop) fun x=>?_)
  --> x : Space  ⊢ -(F 0 x + F 1 x) ≤ X x * (gradSq u x - tB x * u x ^ 2)
  have p:=p (x 2)
  --> p : 0 ≤ χ (x.ofLp 2)
  have:0≤ χ (x 2)*((pd (unit 0) u x+x 0*tc (ss x)*u x)^2+(pd (unit 1) u x+x 1*tc (ss x)*u x)^2+pd (unit 2) u x^2):=by positivity
  simp only [F,←hX,gradSq,Fin.sum_univ_three,tB,tb]
  generalize tc (ss x)=c at *
  --> c : ℝ
  --> this : 0 ≤ χ (x.ofLp 2) * ((pd (QM.unit 0) u x + x.ofLp 0 * c * u x) ^ 2 + (pd (QM.unit 1) u x + x.ofLp 1 * c * u x) ^ 2 + pd (QM.unit 2) u x ^ 2)
  --> ⊢ (long)
  unfold ss;linarith
end
end

-- Module LN
def LN.Facts : Prop :=
  (((Numerics.«rg» (0 : ℕ)) = (0 : ℝ)) ∧ (((2.2 : ℝ) ≤ (Numerics.«rg» (71 : ℕ))) ∧ (((Numerics.«zg» (0 : ℕ)) ≤ (-(105 : ℝ))) ∧ (((105 : ℝ) ≤ (Numerics.«zg» (Numerics.«nz»))) ∧ ((Numerics.«mu») ≤ (0.1 : ℝ)))))) ∧
  (∀ «i» : ℕ, «i» < (72 : ℕ) → ((Numerics.«rg» «i») < … (the rest restates the numerics in Lean)
section

end

-- Module C
section
section
open Real Finset QM Numerics
set_option maxHeartbeats 1000000
lemma rmono (H:LN.Facts):StrictMonoOn rg (Set.Iic 72):=strictMonoOn_Iic_of_lt_succ H.2.1
lemma zmono (H:LN.Facts):StrictMonoOn zg (Set.Iic nz):=strictMonoOn_Iic_of_lt_succ H.2.2.1
lemma rpos (H:LN.Facts) {i} (h:i≤ 72):0≤ rg i:=H.1.1.ge.trans ((rmono H).monotoneOn (by simp) h i.zero_le)
noncomputable def qq (m j i:ℕ) (u a b c d:ℝ):ℝ:=(dV j i+(m:ℝ)^2*dA j i)*u^2+dZ j i*((u-a)^2+(u-b)^2)+dR j i*((rg i*u-c)^2+(rg (i+1)*u-d)^2)
lemma des {p n} (h:p< n) (x:ℕ→ ℝ):∑a∈range n,de p a*x a=x p:=by simp [de,h]
lemma qcong {n A} {x y:ℕ→ ℝ} (h:∀i< n,x i=y i):quad n A x=quad n A y:=sum_congr rfl fun i hi=>sum_congr rfl fun j hj=>by rw [h i (mem_range.1 hi),h j (mem_range.1 hj)]
lemma scg {n} {x y:ℕ→ ℝ} (h:∀i< n,x i=y i):∑i∈range n,x i=∑i∈range n,y i:=sum_congr rfl fun i hi=>h i (mem_range.1 hi)
noncomputable def cells:=range nz×ˢ range 72
lemma mcell {p}:p∈cells↔p.1< nz∧p.2<72:=by simp [cells]
lemma spC (m j a) (X:ℕ→ ℝ):(if 152≤ a∧a<224 then X (a-152) else 0)+∑p∈range 8,CC m j (72+p) a*X (72+p)=∑p∈range 80,CC m j p a*X p:=by
  rw [sum_range_add _ 72 8];refine congrArg₂ _ ?_ rfl
  --> ⊢ (if 152 ≤ a ∧ a < 224 then X (a - 152) else 0) = ∑ x ∈ range 72, CC m j x a * X x
  symm;split_ifs with h
  --> h : 152 ≤ a ∧ a < 224  ⊢ ∑ x ∈ range 72, CC m j x a * X x = X (a - 152)
  · rw [sum_eq_single_of_mem (a-152) (mem_range.2 (by omega))]
    --> ⊢ CC m j (a - 152) a * X (a - 152) = X (a - 152)
    · rw [CC,if_pos (by omega),de,if_pos (by omega)];/-> ⊢ 1 * X (a - 152) = X (a - 152) -/ simp
    --> ⊢ ∀ b ∈ range 72, b ≠ a - 152 → CC m j b a * X b = 0
    · intro p hp n;rw [CC,if_pos (mem_range.1 hp),de,if_neg (by omega)];/-> p : ℕ;  hp : p ∈ range 72;  n : p ≠ a - 152  ⊢ 0 * X p = 0 -/ simp
  --> h : ¬(152 ≤ a ∧ a < 224)  ⊢ ∑ x ∈ range 72, CC m j x a * X x = 0
  · refine sum_eq_zero fun p hp=>?_
    --> p : ℕ;  hp : p ∈ range 72  ⊢ CC m j p a * X p = 0
    rw [mem_range] at hp;rw [CC,if_pos hp,de,if_neg (by omega)];/-> hp : p < 72  ⊢ 0 * X p = 0 -/ simp
lemma spS (m j p b):SC m j p b=∑q∈range 80,SS m (j+1) p q*CC m j q b:=(spC m j b (SS m (j+1) p)).trans (scg fun _ _=>mul_comm _ _)
lemma spT (m j i a b):(if a=i∨a=80+i∨a=152+i∨a=224+i∨a=224+(i+1) then ∑t∈range 5,tW m j i t*(tv i t a*tv i t b) else 0)=∑t∈range 5,tW m j i t*(tv i t a*tv i t b):=by
  split_ifs with h
  --> h : a = i ∨ a = 80 + i ∨ a = 152 + i ∨ a = 224 + i ∨ a = 224 + (i + 1)
  --> ⊢ ∑ t ∈ range 5, tW m j i t * (tv i t a * tv i t b) = ∑ t ∈ range 5, tW m j i t * (tv i t a * tv i t b)
  · rfl
  --> h : ¬(a = i ∨ a = 80 + i ∨ a = 152 + i ∨ a = 224 + i ∨ a = 224 + (i + 1))
  --> ⊢ 0 = ∑ t ∈ range 5, tW m j i t * (tv i t a * tv i t b)
  · push Not at h
    --> h : a ≠ i ∧ a ≠ 80 + i ∧ a ≠ 152 + i ∧ a ≠ 224 + i ∧ a ≠ 224 + (i + 1)
    have e t:tv i t a=0:=by simp [tv,de,h]
    simp [e]
lemma cert (H:LN.Facts) (m) (hm:m<3) (u L R:ℕ→ ℕ→ ℝ):0≤ ∑p∈cells,qq m p.1 p.2 (u p.1 p.2) (L p.1 p.2) (L (p.1+1) p.2) (R p.1 p.2) (R p.1 (p.2+1))+∑k∈range 8,(∑p∈cells,el m k p.1 p.2*u p.1 p.2)^2:=by
  obtain ⟨-,-,-,-,-,h,k,-⟩:=H
  --> h : ∀ m < 3, (psd 72 fun a b => -SS m 0 a b) ∧ psd 80 fun a b => SS m nz a b + ∑ k ∈ range 8, de (72 + k) a * de (72 + k) b
  --> k : ∀ j < nz, ∀ m < 3, psd 297 fun a b => ((∑ i ∈ range 72, if a = i ∨ a = 80 + i ∨ a = 152 + i ∨ a = 224 + i ∨ a = 224 + (i + 1) then ∑ t ∈ range 5, tW m j i t * (tv i t a * tv i t b) else 0) + if a < 80 ∧ b < 80 then SS m j a b else 0) - ((if 152 ≤ a ∧ a < 224 then SC m j (a - 152) b else 0) + ∑ p ∈ range 8, CC m j (72 + p) a * SC m j (72 + p) b)
  let y (n a:ℕ):ℝ:=if a<72 then L n a else ∑j∈range n,∑i∈range 72,el m (a-72) j i*u j i
  have T:∀n≤ nz,quad 80 (SS m n) (y n)≤ ∑j∈range n,∑i∈range 72,qq m j i (u j i) (L j i) (L (j+1) i) (R j i) (R j (i+1)):=by
    intro n;induction n with
    | zero=>
      --> ⊢ 0 ≤ nz → quad 80 (SS m 0) (y 0) ≤ ∑ j ∈ range 0, …
      intro _
      --> a✝ : 0 ≤ nz
      have a:0≤ quad 72 (fun a b=> -SS m 0 a b) (y 0):=(h m hm).1 _
      rw [quad_neg] at a
      --> a : 0 ≤ -quad 72 (SS m 0) (y 0)
      have e i:y 0 (72+i)=0:=by simp [y]
      simpa [quad,show ∀f:ℕ→ ℝ,∑i∈range 80,f i=_ from fun f=>sum_range_add f 72 8,e] using a
    | succ j ih=>
      --> j : ℕ
      --> ih : j ≤ nz → quad 80 (SS m j) (y j) ≤ ∑ j ∈ range j, ∑ i ∈ range 72, qq m j i (u j i) (L j i) (L (j + 1) i) (R j i) (R j (i + 1))
      --> ⊢ j + 1 ≤ nz → quad 80 (SS m (j + 1)) (y (j + 1)) ≤ ∑ j ∈ range (j + 1), …
      intro hj
      --> hj : j + 1 ≤ nz
      let x a:=if a<80 then y j a else if a<152 then u j (a-80) else if a<224 then L (j+1) (a-152) else R j (a-224)
      have x0 i (h:i<72):x i=L j i:=by simp (disch:=omega) only [x,y,if_pos]
      have x1 i (h:i<72):x (80+i)=u j i:=by simp (disch:=omega) only [x,if_pos,if_neg,Nat.add_sub_cancel_left]
      have x2 i (h:i<72):x (152+i)=L (j+1) i:=by simp (disch:=omega) only [x,if_pos,if_neg,Nat.add_sub_cancel_left]
      have x3 i:x (224+i)=R j i:=by simp (disch:=omega) only [x,if_neg,Nat.add_sub_cancel_left]
      have a:0≤ quad 297 _ x:=k j hj m hm x
      --> a : 0 ≤ quad 297 (fun a b => ((∑ i ∈ range 72, if a = i ∨ a = 80 + i ∨ a = 152 + i ∨ a = 224 + i ∨ a = 224 + (i + 1) then ∑ t ∈ range 5, tW m j i t * (tv i t a * tv i t b) else 0) + if a < 80 ∧ b < 80 then SS m j a b else 0) - ((if 152 ≤ a ∧ a < 224 then SC m j (a - 152) b else 0) + ∑ p ∈ range 8, CC m j (72 + p) a * SC m j (72 + p) b)) x
      simp only [spT,fun a b=>spC m j a (fun p=>SC m j p b)] at a
      --> a : 0 ≤ quad 297 (fun a b => (∑ x ∈ range 72, ∑ t ∈ range 5, tW m j x t * (tv x t a * tv x t b) + …) - ∑ p ∈ range 80, CC m j p a * SC m j p b) x
      rw [quad_sub,quad_add,sub_nonneg] at a
      --> a : quad 297 (fun a b => …) x ≤ quad 297 (fun a b => ∑ x ∈ range 72, ∑ t ∈ range 5, tW m j x t * (tv x t a * tv x t b)) x + quad 297 (fun a b => if a < 80 ∧ b < 80 then SS m j a b else 0) x
      rw [sum_range_succ _ j];grw [←ih (by omega)];rw [add_comm (quad _ _ _)]
      --> ⊢ quad 80 (SS m (j + 1)) (y (j + 1)) ≤ … + quad 80 (SS m j) (y j)
      refine le_trans (le_of_eq ?_) (a.trans_eq (congrArg₂ _ ?_ ?_))
      --> ⊢ quad 80 (SS m (j + 1)) (y (j + 1)) = quad 297 (fun a b => ∑ p ∈ range 80, CC m j p a * SC m j p b) x
      · trans quad 80 (SS m (j+1)) fun p=>∑a∈range 297,x a*CC m j p a
        --> ⊢ quad 80 (SS m (j + 1)) (y (j + 1)) = quad 80 (SS m (j + 1)) fun p => ∑ a ∈ range 297, x a * CC m j p a
        · refine qcong fun p hp=>?_
          --> p : ℕ;  hp : p < 80  ⊢ y (j + 1) p = ∑ a ∈ range 297, x a * CC m j p a
          simp only [mul_comm (x _),CC,y]
          --> ⊢ (if p < 72 then L (j + 1) p else ∑ j ∈ range (j + 1), ∑ i ∈ range 72, el m (p - 72) j i * u j i) = ∑ a ∈ range 297, (if p < 72 then de (152 + p) a else de p a + ∑ i ∈ range 72, el m (p - 72) j i * de (80 + i) a) * x a
          split_ifs with h
          --> h : p < 72  ⊢ L (j + 1) p = ∑ x_1 ∈ range 297, de (152 + p) x_1 * x x_1
          · rw [des (by omega),x2 _ h]
          --> h : ¬p < 72
          --> ⊢ … = ∑ x_1 ∈ range 297, (de p x_1 + ∑ i ∈ range 72, el m (p - 72) j i * de (80 + i) x_1) * x x_1
          · simp only [add_mul,sum_add_distrib,sum_mul,mul_assoc]
            --> ⊢ … = ∑ x_1 ∈ range 297, de p x_1 * x x_1 + ∑ x_1 ∈ range 297, ∑ x_2 ∈ range 72, el m (p - 72) j x_2 * (de (80 + x_2) x_1 * x x_1)
            rw [sum_range_succ _ j,des (by omega),sum_comm (s:=range 297)]
            --> ⊢ ∑ x ∈ range j, ∑ i ∈ range 72, el m (p - 72) x i * u x i + … = x p + ∑ y ∈ range 72, ∑ x_1 ∈ range 297, el m (p - 72) j y * (de (80 + y) x_1 * x x_1)
            refine congrArg₂ _ (by simp only [x,y,if_pos hp,if_neg h]) (scg fun i hi=>?_)
            --> i : ℕ;  hi : i < 72
            --> ⊢ el m (p - 72) j i * u j i = ∑ x_1 ∈ range 297, el m (p - 72) j i * (de (80 + i) x_1 * x x_1)
            rw [←mul_sum,des (by omega),x1 _ hi]
        --> ⊢ (quad 80 (SS m (j + 1)) fun p => ∑ a ∈ range 297, x a * CC m j p a) = …
        · rw [quad_conj];/-> ⊢ ∑ a ∈ range 297, ∑ b ∈ range 297, (x a * ∑ i ∈ range 80, ∑ j_1 ∈ range 80, CC m j i a * SS m (j + 1) i j_1 * CC m j j_1 b) * x b = … -/ simp only [quad,spS,mul_sum,mul_assoc]
      --> ⊢ quad 297 (fun a b => ∑ x ∈ range 72, ∑ t ∈ range 5, tW m j x t * (tv x t a * tv x t b)) x = …
      · simp only [quad_sum];refine scg fun i hi=>?_
        --> i : ℕ;  hi : i < 72
        --> ⊢ ∑ a ∈ range 5, quad 297 (fun i_1 j_1 => tW m j i a * (tv i a i_1 * tv i a j_1)) x = …
        have e t:quad 297 (fun a b=>tW m j i t*(tv i t a*tv i t b)) x=tW m j i t*(∑a∈range 297,tv i t a*x a)^2:=by rw [quad_mul,quad_outer,sq]
        simp only [e];rw [sum_range_succ _ 4,sum_range_succ _ 3,sum_range_succ _ 2,sum_range_succ _ 1,sum_range_one]
        --> ⊢ tW m j i 0 * (∑ a ∈ range 297, tv i 0 a * x a) ^ 2 + tW m j i 1 * (∑ a ∈ range 297, tv i 1 a * x a) ^ 2 + tW m j i 2 * (∑ a ∈ range 297, tv i 2 a * x a) ^ 2 + tW m j i 3 * (∑ a ∈ range 297, tv i 3 a * x a) ^ 2 + tW m j i 4 * (∑ a ∈ range 297, tv i 4 a * x a) ^ 2 = …
        norm_num [tv,tW,tw]
        simp (disch:=omega) only [sub_mul,sum_sub_distrib,mul_assoc,←mul_sum,des,x0 i hi,x1 i hi,x2 i hi,x3,qq];/-> ⊢ (dV j i + ↑m ^ 2 * dA j i) * u j i ^ 2 + dZ j i * (u j i - L j i) ^ 2 + dZ j i * (u j i - L (j + 1) i) ^ 2 + dR j i * (rg i * u j i - R j i) ^ 2 + dR j i * (rg (i + 1) * u j i - R j (i + 1)) ^ 2 = (dV j i + ↑m ^ 2 * dA j i) * u j i ^ 2 + dZ j i * ((u j i - L j i) ^ 2 + (u j i - L (j + 1) i) ^ 2) + dR j i * ((rg i * u j i - R j i) ^ 2 + (rg (i + 1) * u j i - R j (i + 1)) ^ 2) -/ ring
      --> ⊢ quad 297 (fun a b => if a < 80 ∧ b < 80 then SS m j a b else 0) x = quad 80 (SS m j) (y j)
      · refine Eq.trans ?_ (qcong (x:=x) fun i hi=>if_pos hi)
        --> ⊢ quad 297 (fun a b => if a < 80 ∧ b < 80 then SS m j a b else 0) x = quad 80 (SS m j) x
        simp only [quad,show ∀f:ℕ→ ℝ,∑i∈range 297,f i=_ from fun f=>sum_range_add f 80 217,show ∀i:ℕ,¬80+i<80 by omega,and_false,false_and,if_false,Nat.cast_zero,mul_zero,zero_mul,sum_const_zero,add_zero]
        --> ⊢ ∑ x_1 ∈ range 80, ∑ x_2 ∈ range 80, (x x_1 * if x_1 < 80 ∧ x_2 < 80 then SS m j x_1 x_2 else 0) * x x_2 = ∑ i ∈ range 80, ∑ j_1 ∈ range 80, x i * SS m j i j_1 * x j_1
        exact scg fun a ha=>scg fun b hb=>by rw [if_pos ⟨ha,hb⟩]
  have a:0≤ quad 80 _ (y nz):=(h m hm).2 _
  --> a : 0 ≤ quad 80 (fun a b => SS m nz a b + ∑ k ∈ range 8, de (72 + k) a * de (72 + k) b) (y nz)
  rw [quad_add,quad_sum] at a
  --> a : 0 ≤ quad 80 (SS m nz) (y nz) + ∑ a ∈ range 8, quad 80 (fun a_1 b => de (72 + a) a_1 * de (72 + a) b) (y nz)
  simp only [cells,sum_product]
  --> ⊢ 0 ≤ ∑ x ∈ range nz, ∑ x_1 ∈ range 72, qq m x x_1 (u x x_1) (L x x_1) (L (x + 1) x_1) (R x x_1) (R x (x_1 + 1)) + ∑ x ∈ range 8, (∑ x_1 ∈ range nz, ∑ x_2 ∈ range 72, el m x x_1 x_2 * u x_1 x_2) ^ 2
  refine a.trans (add_le_add (T _ le_rfl) (scg fun i hi=>?_).le)
  --> i : ℕ;  hi : i < 8
  --> ⊢ quad 80 (fun a b => de (72 + i) a * de (72 + i) b) (y nz) = (∑ x ∈ range nz, ∑ x_1 ∈ range 72, el m i x x_1 * u x x_1) ^ 2
  rw [quad_outer,des (by omega)];/-> ⊢ y nz (72 + i) * y nz (72 + i) = (∑ x ∈ range nz, ∑ x_1 ∈ range 72, el m i x x_1 * u x x_1) ^ 2 -/ simp [y,sq]
lemma angq (j i) {u a b c d g:ℝ→ ℝ} (p:0≤ dA j i) (D:∀x,HasDerivAt u (g x) x) (e:u (-π)=u π) (cu:Continuous u) (ca:Continuous a) (cb:Continuous b) (cc:Continuous c) (cd:Continuous d) (cg:Continuous g):
 ∑m∈range 3,qq (min m 1) j i (fc m u) (fc m a) (fc m b) (fc m c) (fc m d)+sT.E (fun t=>qq 2 j i (rem u t) (rem a t) (rem b t) (rem c t) (rem d t))≤ sT.E fun t=>qq 0 j i (u t) (a t) (b t) (c t) (d t)+dA j i*g t^2:=by
  have A:=rem2 1 cu ca
  --> A : (sT.E fun x => (1 * rem u x - rem a x) ^ 2) = (sT.E fun x => (1 * u x - a x) ^ 2) - ∑ m ∈ range 3, (1 * fc m u - fc m a) ^ 2
  have B:=rem2 1 cu cb
  --> B : (sT.E fun x => (1 * rem u x - rem b x) ^ 2) = (sT.E fun x => (1 * u x - b x) ^ 2) - ∑ m ∈ range 3, (1 * fc m u - fc m b) ^ 2
  simp only [one_mul] at A B
  --> A : (sT.E fun x => (rem u x - rem a x) ^ 2) = (sT.E fun x => (u x - a x) ^ 2) - ∑ x ∈ range 3, (fc x u - fc x a) ^ 2
  --> B : (sT.E fun x => (rem u x - rem b x) ^ 2) = (sT.E fun x => (u x - b x) ^ 2) - ∑ x ∈ range 3, (fc x u - fc x b) ^ 2
  simp (disch:=fun_prop) only [qq,Seg.add,Seg.mul,rem1,rem2,A,B]
  norm_num [sum_range_succ]
  linear_combination dA j i*wirt cu cg D e
noncomputable def SZ (j:ℕ):Seg:=if h:zg j< zg (j+1) then sZ _ _ h else sT
noncomputable def SR (i:ℕ):Seg:=if h:0≤ rg i∧rg i< rg (i+1) then sR _ _ h.1 h.2 else sT
noncomputable def BX (p:ℕ×ℕ):=bx (rg p.2) (rg (p.2+1)) (zg p.1) (zg (p.1+1))
@[fun_prop] lemma BXr (p):Rapid (BX p):=bxr _ _ _ _
lemma BXI (H:LN.Facts) {p} (hp:p∈cells) {G:Space→ ℝ} (w:Weight G) (g:ℝ→ ℝ→ ℝ→ ℝ) (cg:Continuous fun p:ℝ×ℝ×ℝ=>g p.1 p.2.1 p.2.2) (h:∀t∈Set.Ioo (-π) π,∀z,∀r>0,G (cyl t z r)=g t z r):∫x,BX p x*G x=mz p.1*mr p.2*sT.E fun t=>E2 (SZ p.1) (SR p.2) (g t):=by
  obtain ⟨a,b⟩:=mcell.1 hp
  --> a : p.1 < nz;  b : p.2 < 72
  rw [SZ,SR,dif_pos (H.2.2.1 _ a),dif_pos ⟨rpos H b.le,H.2.1 _ b⟩]
  --> ⊢ ∫ (x : Space), BX p x * G x = mz p.1 * mr p.2 * sT.E fun t => E2 (sZ (zg p.1) (zg (p.1 + 1)) ⋯) (sR (rg p.2) (rg (p.2 + 1)) ⋯ ⋯) (g t)
  exact bxInt _ _ _ _ _ _ _ w g cg h
@[fun_prop] lemma cylc {X:Type} [TopologicalSpace X] {a b c:X→ ℝ} (_:Continuous a) (_:Continuous b) (_:Continuous c):Continuous fun x=>cyl (a x) (b x) (c x):=by unfold cyl;fun_prop
noncomputable def PP (j i:ℕ) (s z:ℝ):=pA j i+pB j i*(s-sm i+(z-zm j)^2)+pC j i*(z-zm j)
noncomputable def aU (u:Space→ ℝ) (j i:ℕ) (t:ℝ):=E2 (SZ j) (SR i) fun z r=>u (cyl t z r)
noncomputable def aL (u:Space→ ℝ) (j i:ℕ) (t:ℝ):=(SR i).E fun r=>u (cyl t (zg j) r)
noncomputable def aR (u:Space→ ℝ) (j i:ℕ) (t:ℝ):=rg i*(SZ j).E fun z=>u (cyl t z (rg i))
noncomputable def QQ (u:Space→ ℝ) (m:ℕ) (l:(ℝ→ ℝ)→ ℝ) (p:ℕ×ℕ):=qq m p.1 p.2 (l (aU u p.1 p.2)) (l (aL u p.1 p.2)) (l (aL u (p.1+1) p.2)) (l (aR u p.1 p.2)) (l (aR u p.1 (p.2+1)))
lemma cell3 (H:LN.Facts) {u} (h:Test u) {p} (hp:p∈cells):∑m∈range 3,QQ u (min m 1) (fc m) p+sT.E (fun t=>QQ u 2 (rem · t) p)≤ ∫x,BX p x*(0.49982*gradSq u x+PP p.1 p.2 (ss x) (x 2)*u x^2):=by
  obtain ⟨j,i⟩:=p
  --> j i : ℕ;  hp : (j, i) ∈ cells
  --> ⊢ (∑ m ∈ range 3, QQ u (min m 1) (fc m) (j, i) + sT.E fun t => QQ u 2 (fun x => rem x t) (j, i)) ≤ ∫ (x : Space), BX (j, i) x * (0.49982 * gradSq u x + PP (j, i).1 (j, i).2 (ss x) (x.ofLp 2) * u x ^ 2)
  obtain ⟨hj,hi⟩:j< nz∧i<72:=mcell.1 hp
  have cu:=h.smooth.continuous
  --> cu : Continuous u
  obtain ⟨D,hD⟩:∃D:Fin 3→ Space→ ℝ,∀k,pd (unit k) u=D k:=⟨_,fun _=>rfl⟩
  have cD k:Continuous (D k):=hD k ▸ (show Test (pd (unit k) u) by fun_prop).smooth.continuous
  let fz t z r:=D 2 (cyl t z r)
  let fr t z r:=cos t*D 0 (cyl t z r)+sin t*D 1 (cyl t z r)
  let ft t z r:=cos t*D 1 (cyl t z r)-sin t*D 0 (cyl t z r)
  have dz t z r:HasDerivAt (fun z=>u (cyl t z r)) (fz t z r) z:=(chain h (hasDerivAt_const _ _) (hasDerivAt_const _ _) (hasDerivAt_id' z)).congr_deriv (by simp [hD,fz,cyl])
  have dr t r z:HasDerivAt (fun r=>u (cyl t z r)) (fr t z r) r:=(chain h ((hasDerivAt_id' r).mul_const _) ((hasDerivAt_id' r).mul_const _) (hasDerivAt_const _ _)).congr_deriv (by simp [hD,fr,cyl])
  have dt z t r:HasDerivAt (fun t=>u (cyl t z r)) (r*ft t z r) t:=(chain h ((hasDerivAt_cos t).const_mul r) ((hasDerivAt_sin t).const_mul r) (hasDerivAt_const _ _)).congr_deriv (by simp [hD,ft,cyl];/-> z t r : ℝ  ⊢ -(r * sin t * D 0 !₂[r * cos t, r * sin t, z]) + r * cos t * D 1 !₂[r * cos t, r * sin t, z] = r * (cos t * D 1 !₂[r * cos t, r * sin t, z] - sin t * D 0 !₂[r * cos t, r * sin t, z]) -/ ring)
  have r0:=rpos H hi.le
  --> r0 : 0 ≤ rg i
  have r1:=H.2.1 i hi
  --> r1 : rg i < rg (i + 1)
  have z1:=H.2.2.1 j hj
  --> z1 : zg j < zg (j + 1)
  have m1:0< mz j:=sub_pos.2 z1
  have m2:0< mr i:=by unfold mr;/-> ⊢ 0 < (rg (i + 1) ^ 2 - rg i ^ 2) / 2 -/ nlinarith
  have m3:0< sm i:=by unfold sm;/-> ⊢ 0 < (rg i ^ 2 + rg (i + 1) ^ 2) / 2 -/ nlinarith
  obtain ⟨-,t0,k1,k2⟩:=H.2.2.2.2.1 j hj i hi
  --> t0 : 0 < tau j i;  k1 : 0 ≤ kr j i;  k2 : 0 ≤ kz j i
  rw [BXI H hp (by unfold gradSq PP;fun_prop) (fun t z r=>0.49982*(fz t z r^2+fr t z r^2+ft t z r^2)+PP j i (r^2) z*u (cyl t z r)^2) (by simp only [PP,fz,fr,ft];fun_prop) (fun t _ z r _=>by
    --> t : ℝ;  x✝¹ : t ∈ Set.Ioo (-π) π;  z r : ℝ;  x✝ : r > 0
    --> ⊢ 0.49982 * gradSq u (cyl t z r) + PP (j, i).1 (j, i).2 (ss (cyl t z r)) ((cyl t z r).ofLp 2) * u (cyl t z r) ^ 2 = 0.49982 * (fz t z r ^ 2 + fr t z r ^ 2 + ft t z r ^ 2) + PP j i (r ^ 2) z * u (cyl t z r) ^ 2
    simp only [ssc,cy2,gradSq,Fin.sum_univ_three,hD,fz,fr,ft]
    --> ⊢ 0.49982 * (D 0 (cyl t z r) ^ 2 + D 1 (cyl t z r) ^ 2 + D 2 (cyl t z r) ^ 2) + … = 0.49982 * (D 2 (cyl t z r) ^ 2 + (cos t * D 0 (cyl t z r) + sin t * D 1 (cyl t z r)) ^ 2 + (cos t * D 1 (cyl t z r) - sin t * D 0 (cyl t z r)) ^ 2) + PP j i (r ^ 2) z * u (cyl t z r) ^ 2
    linear_combination (-0.49982)*(D 0 (cyl t z r)^2+D 1 (cyl t z r)^2)*sin_sq_add_cos_sq t),←Seg.mul]
  --> ⊢ … ≤ sT.E fun x => mz (j, i).1 * mr (j, i).2 * E2 (SZ (j, i).1) (SR (j, i).2) fun z r => 0.49982 * (fz x z r ^ 2 + fr x z r ^ 2 + ft x z r ^ 2) + PP j i (r ^ 2) z * u (cyl x z r) ^ 2
  have cU:Continuous (aU u j i):=by unfold aU E2;/-> ⊢ Continuous fun t => (SZ j).E fun z => (SR i).E fun r => (fun z r => u (cyl t z r)) z r -/ fun_prop
  have cL j:Continuous (aL u j i):=by unfold aL;/-> ⊢ Continuous fun t => (SR i).E fun r => u (cyl t (zg j) r) -/ fun_prop
  have cR i:Continuous (aR u j i):=by unfold aR;/-> ⊢ Continuous fun t => rg i * (SZ j).E fun z => u (cyl t z (rg i)) -/ fun_prop
  refine (angq j i (u:=aU u j i) (g:=fun t=>E2 (SZ j) (SR i) fun z r=>r*ft t z r) (by unfold dA;positivity) (fun t=>(SZ j).der (fun t z=>(SR i).der (dt z) t) t) (by simp [aU,cyl]) cU (cL _) (cL _) (cR _) (cR _) (by simp only [E2,ft];fun_prop)).trans (sT.mono (fun t _=>?_) (by simp only [qq,E2,ft];fun_prop) (by simp only [E2,PP,fz,fr,ft];/-> ⊢ Continuous fun x => mz j * mr i * (SZ j).E fun z => (SR i).E fun r => 0.49982 * (D 2 (cyl x z r) ^ 2 + (cos x * D 0 (cyl x z r) + sin x * D 1 (cyl x z r)) ^ 2 + (cos x * D 1 (cyl x z r) - sin x * D 0 (cyl x z r)) ^ 2) + (pA j i + pB j i * (r ^ 2 - sm i + (z - zm j) ^ 2) + pC j i * (z - zm j)) * u (cyl x z r) ^ 2 -/ fun_prop))
  --> t : ℝ;  x✝ : t ∈ Set.Icc sT.a sT.b
  --> ⊢ qq 0 j i (aU u j i t) (aL u (j, i).1 i t) (aL u ((j, i).1 + 1) i t) (aR u j (j, i).2 t) (aR u j ((j, i).2 + 1) t) + dA j i * (E2 (SZ j) (SR i) fun z r => r * ft t z r) ^ 2 ≤ mz (j, i).1 * mr (j, i).2 * E2 (SZ (j, i).1) (SR (j, i).2) fun z r => 0.49982 * (fz t z r ^ 2 + fr t z r ^ 2 + ft t z r ^ 2) + PP j i (r ^ 2) z * u (cyl t z r) ^ 2
  have G:=gR _ _ r0 r1
  --> G : (sR (rg i) (rg (i + 1)) r0 r1).Good (if rg i = 0 then rg (i + 1) ^ 2 else rg (i + 1) / rg i * ((rg (i + 1) - rg i) / π) ^ 2) (2 / ((rg (i + 1) ^ 2 - rg i ^ 2) / 2) ^ 2) (rg i) (rg (i + 1))
  have e:rg i=0↔i=0:=⟨fun e=>(rmono H).injOn hi.le (by simp) (e.trans H.1.1.symm),fun e=>e ▸ H.1.1⟩
  simp only [e] at G
  --> G : (sR (rg i) (rg (i + 1)) r0 r1).Good (if i = 0 then rg (i + 1) ^ 2 else …) … (rg i) (rg (i + 1))
  have K:=cell (gZ _ _ z1) G (fun z r=>u (cyl t z r)) (fz t) (fr t) (ft t) (fun z r=>PP j i (r^2) z) _ _ (mZ _ _ z1) (mR _ _ r0 r1) (pO j i) (pB j i) (pC j i) (|pB j i| *mr i+|pC j i| *(mz j/2)) (tau j i) (gam j i) 0.49982 (sm i) m3 (fun _=>rfl) t0 (by norm_num) (le_max_left _ _) (le_max_right _ _) k1 k2 (by
    --> ⊢ ∀ z ∈ Set.Icc (sZ (zg j) (zg (j + 1)) z1).a (sZ (zg j) (zg (j + 1)) z1).b, ∀ r ∈ Set.Icc (sR (rg i) (rg (i + 1)) r0 r1).a (sR (rg i) (rg (i + 1)) r0 r1).b, pO j i + (pB j i * (r ^ 2 - (rg i ^ 2 + rg (i + 1) ^ 2) / 2) + pC j i * (z - (zg j + zg (j + 1)) / 2)) ≤ PP j i (r ^ 2) z ∧ -(|pB j i| * mr i + |pC j i| * (mz j / 2)) ≤ pB j i * (r ^ 2 - (rg i ^ 2 + rg (i + 1) ^ 2) / 2) + pC j i * (z - (zg j + zg (j + 1)) / 2)
    rintro z ⟨a,b⟩ r ⟨c,d⟩
    --> z : ℝ;  a : (sZ (zg j) (zg (j + 1)) z1).a ≤ z;  b : z ≤ (sZ (zg j) (zg (j + 1)) z1).b;  r : ℝ
    --> c : (sR (rg i) (rg (i + 1)) r0 r1).a ≤ r;  d : r ≤ (sR (rg i) (rg (i + 1)) r0 r1).b
    simp only [sZ,sR] at a b c d
    --> a : zg j ≤ z;  b : z ≤ zg (j + 1);  c : rg i ≤ r;  d : r ≤ rg (i + 1)
    change pO j i+(pB j i*(r^2-sm i)+pC j i*(z-zm j))≤ _∧_≤ pB j i*(r^2-sm i)+pC j i*(z-zm j)
    --> ⊢ pO j i + (pB j i * (r ^ 2 - sm i) + pC j i * (z - zm j)) ≤ PP j i (r ^ 2) z ∧ … ≤ pB j i * (r ^ 2 - sm i) + pC j i * (z - zm j)
    have A:|z-zm j|≤ mz j/2:=by unfold zm mz;rw [abs_le];/-> ⊢ -((zg (j + 1) - zg j) / 2) ≤ z - (zg j + zg (j + 1)) / 2 ∧ z - (zg j + zg (j + 1)) / 2 ≤ (zg (j + 1) - zg j) / 2 -/ constructor <;> linarith
    have B:|r^2-sm i|≤ mr i:=by unfold sm mr;rw [abs_le];/-> ⊢ -((rg (i + 1) ^ 2 - rg i ^ 2) / 2) ≤ r ^ 2 - (rg i ^ 2 + rg (i + 1) ^ 2) / 2 ∧ r ^ 2 - (rg i ^ 2 + rg (i + 1) ^ 2) / 2 ≤ (rg (i + 1) ^ 2 - rg i ^ 2) / 2 -/ constructor <;> nlinarith only [c,d,r0]
    constructor
    --> ⊢ pO j i + (pB j i * (r ^ 2 - sm i) + pC j i * (z - zm j)) ≤ PP j i (r ^ 2) z
    · unfold pO PP
      --> ⊢ pA j i + min (pB j i) 0 * (mz j / 2) ^ 2 + … ≤ pA j i + pB j i * (r ^ 2 - sm i + (z - zm j) ^ 2) + pC j i * (z - zm j)
      linarith [mul_le_mul_of_nonpos_left (sq_le_sq' (abs_le.1 A).1 (abs_le.1 A).2) (min_le_right (pB j i) 0),mul_le_mul_of_nonneg_right (min_le_left (pB j i) 0) (sq_nonneg (z-zm j))]
    --> ⊢ -(|pB j i| * mr i + |pC j i| * (mz j / 2)) ≤ pB j i * (r ^ 2 - sm i) + pC j i * (z - zm j)
    · apply neg_le_of_abs_le;grw [abs_add_le,abs_mul,abs_mul,A,B]) (dz t) (dr t) (c5:=by unfold PP;/-> ⊢ Continuous fun p => pA j i + pB j i * (p.2 ^ 2 - sm i + (p.1 - zm j) ^ 2) + pC j i * (p.1 - zm j) -/ fun_prop)
  simp only [aU,aL,aR,SZ,SR,dif_pos z1,dif_pos (And.intro r0 r1)]
  refine le_trans (le_of_eq ?_) (mul_le_mul_of_nonneg_left K (mul_pos m1 m2).le)
  simp only [qq,dV,dA,dR,dZ,kr,kz,pcr,show (sZ _ _ z1).a=zg j from rfl,show (sZ _ _ z1).b=zg (j+1) from rfl,show (sR _ _ r0 r1).a=rg i from rfl,show (sR _ _ r0 r1).b=rg (i+1) from rfl,show zg (j+1)-zg j=mz j from rfl,show (rg (i+1)^2-rg i^2)/2=mr i from rfl,Nat.cast_zero]
  ring
lemma loc {g:ℕ→ ℝ} {n} (h:StrictMonoOn g (Set.Iic n)) {i j x} (hi:i< n) (hj:j< n) (a:g i≤ x∧x< g (i+1)) (b:g j≤ x∧x< g (j+1)):i=j:=by
  have:=(h.lt_iff_lt hi.le (show j+1≤ n from hj)).1 (a.1.trans_lt b.2)
  --> this : i < j + 1
  have:=(h.lt_iff_lt hj.le (show i+1≤ n from hi)).1 (b.1.trans_lt a.2)
  --> this : j < i + 1
  omega
def Inn (p:ℕ×ℕ) (x:Space):Prop:=(zg p.1≤ x 2∧x 2< zg (p.1+1))∧rg p.2^2≤ ss x∧ss x< rg (p.2+1)^2
lemma uniq (H:LN.Facts) {p x} (hp:p∈cells) (h:Inn p x) (F:ℕ×ℕ→ ℝ):∑q∈cells,BX q x*F q=F p:=by
  rw [sum_eq_single_of_mem p hp,show BX p x=1 from if_pos h,one_mul]
  --> ⊢ ∀ b ∈ cells, b ≠ p → BX b x * F b = 0
  intro q hq n
  --> q : ℕ × ℕ;  hq : q ∈ cells;  n : q ≠ p  ⊢ BX q x * F q = 0
  rw [show BX q x=0 from if_neg fun k=>n (Prod.ext (loc (zmono H) (mcell.1 hq).1 (mcell.1 hp).1 k.1 h.1) (loc (g:=fun i=>rg i^2) (n:=72) (fun a ha b hb l=>pow_lt_pow_left₀ (rmono H ha hb l) (rpos H ha) (by simp)) (mcell.1 hq).2 (mcell.1 hp).2 k.2 h.2)),zero_mul]
noncomputable def ff (m k:ℕ) (x:Space):ℝ:=∑p∈cells,BX p x*((ell (min m 1) k p.1 p.2*(√(tn m))⁻¹)*ang m x)
@[fun_prop] lemma ffr (m k):Rapid (ff m k):=by unfold ff;/-> ⊢ Rapid fun x => ∑ p ∈ cells, BX p x * (ell (min m 1) k p.1 p.2 * (√(tn m))⁻¹ * ang m x) -/ fun_prop
lemma ffu (H:LN.Facts) {u} (h:Test u) (m k):∫x,ff m k x*u x=∑p∈cells,el (min m 1) k p.1 p.2*fc m (aU u p.1 p.2):=by
  have cu:=h.smooth.continuous
  --> cu : Continuous u
  simp only [ff,sum_mul,mul_assoc]
  --> ⊢ ∫ (x : Space), ∑ x_1 ∈ cells, BX x_1 x * (ell (min m 1) k x_1.1 x_1.2 * ((√(tn m))⁻¹ * (ang m x * u x))) = …
  rw [integral_finsetSum _ fun _ _=>by fun_prop]
  --> ⊢ ∑ i ∈ cells, ∫ (a : Space), BX i a * (ell (min m 1) k i.1 i.2 * ((√(tn m))⁻¹ * (ang m a * u a))) = …
  refine sum_congr rfl fun p hp=>?_
  --> p : ℕ × ℕ;  hp : p ∈ cells
  --> ⊢ ∫ (a : Space), BX p a * (ell (min m 1) k p.1 p.2 * ((√(tn m))⁻¹ * (ang m a * u a))) = …
  rw [BXI H hp (by fun_prop) (fun t z r=>ell (min m 1) k p.1 p.2*((√(tn m))⁻¹*(tg m t*u (cyl t z r)))) (by fun_prop) fun t a z r b=>by rw [angc _ _ a b]]
  --> ⊢ (mz p.1 * mr p.2 * sT.E fun t => E2 (SZ p.1) (SR p.2) fun z r => ell (min m 1) k p.1 p.2 * ((√(tn m))⁻¹ * (tg m t * u (cyl t z r)))) = …
  simp only [E2,Seg.mul,fc,aU,el,if_neg (show min m 1≠2 by omega)];/-> ⊢ mz p.1 * mr p.2 * (ell (min m 1) k p.1 p.2 * ((√(tn m))⁻¹ * sT.E fun x => tg m x * (SZ p.1).E fun x_1 => (SR p.2).E fun x_2 => u (cyl x x_1 x_2))) = ell (min m 1) k p.1 p.2 * (mz p.1 * mr p.2) * ((√(tn m))⁻¹ * sT.E fun x => tg m x * (SZ p.1).E fun x_1 => (SR p.2).E fun x_2 => u (cyl x x_1 x_2)) -/ ring
lemma fff (H:LN.Facts) {m} (hm:m<3) (k):∫x,ff m k x^2=∑p∈cells,ell (min m 1) k p.1 p.2^2*(mz p.1*mr p.2):=by
  have e x:ff m k x^2=∑p∈cells,BX p x*((ell (min m 1) k p.1 p.2*(√(tn m))⁻¹)^2*(ang m x*ang m x)):=by
    rw [sq,ff,sum_mul];refine sum_congr rfl fun p hp=>?_
    --> p : ℕ × ℕ;  hp : p ∈ cells
    --> ⊢ BX p x * (ell (min m 1) k p.1 p.2 * (√(tn m))⁻¹ * ang m x) * ∑ p ∈ cells, BX p x * (ell (min m 1) k p.1 p.2 * (√(tn m))⁻¹ * ang m x) = …
    by_cases h:Inn p x
    --> h : Inn p x
    · rw [uniq H hp h];/-> ⊢ BX p x * (ell (min m 1) k p.1 p.2 * (√(tn m))⁻¹ * ang m x) * (ell (min m 1) k p.1 p.2 * (√(tn m))⁻¹ * ang m x) = BX p x * ((ell (min m 1) k p.1 p.2 * (√(tn m))⁻¹) ^ 2 * (ang m x * ang m x)) -/ ring
    --> h : ¬Inn p x
    · simp [show BX p x=0 from if_neg h]
  simp only [e];rw [integral_finsetSum _ fun _ _=>by fun_prop]
  --> ⊢ ∑ i ∈ cells, ∫ (a : Space), BX i a * ((ell (min m 1) k i.1 i.2 * (√(tn m))⁻¹) ^ 2 * (ang m a * ang m a)) = …
  refine sum_congr rfl fun p hp=>?_
  --> p : ℕ × ℕ;  hp : p ∈ cells
  --> ⊢ ∫ (a : Space), BX p a * ((ell (min m 1) k p.1 p.2 * (√(tn m))⁻¹) ^ 2 * (ang m a * ang m a)) = …
  rw [BXI H hp (by fun_prop) (fun t z r=>(ell (min m 1) k p.1 p.2*(√(tn m))⁻¹)^2*(tg m t*tg m t)) (by fun_prop) fun t a z r b=>by rw [angc _ _ a b]]
  --> ⊢ (mz p.1 * mr p.2 * sT.E fun t => E2 (SZ p.1) (SR p.2) fun z r => … * (tg m t * tg m t)) = …
  obtain ⟨a,b⟩:=mcell.1 hp
  --> a : p.1 < nz;  b : p.2 < 72
  rw [SZ,SR,dif_pos (H.2.2.1 _ a),dif_pos ⟨rpos H b.le,H.2.1 _ b⟩]
  --> ⊢ (mz p.1 * mr p.2 * sT.E fun t => E2 (sZ (zg p.1) (zg (p.1 + 1)) ⋯) (sR (rg p.2) (rg (p.2 + 1)) ⋯ ⋯) …) = …
  simp only [E2,(gR _ _ _ _).one,(gZ _ _ _).one]
  --> ⊢ (mz p.1 * mr p.2 * sT.E fun t => …) = …
  have:=tn0 m
  --> this : 0 < tn m
  rw [Seg.mul,sTE,tgo hm hm,if_pos rfl,mul_pow,inv_pow,sq_sqrt this.le];/-> ⊢ mz p.1 * mr p.2 * (ell (min m 1) k p.1 p.2 ^ 2 * (tn m)⁻¹ * tn m) = … -/ field_simp
lemma grid (H:LN.Facts) {u} (h:Test u):0≤ (∫x,∑p∈cells,BX p x*(0.49982*gradSq u x+PP p.1 p.2 (ss x) (x 2)*u x^2))+∑m∈range 3,∑k∈range 8,(∫x,ff m k x*u x)^2:=by
  have cu:=h.smooth.continuous
  --> cu : Continuous u
  rw [integral_finsetSum _ fun _ _=>by unfold gradSq PP;/-> x✝¹ : ℕ × ℕ;  x✝ : x✝¹ ∈ cells  ⊢ Integrable (fun x => BX x✝¹ x * (0.49982 * ∑ k, pd (unit k) u x ^ 2 + (pA x✝¹.1 x✝¹.2 + pB x✝¹.1 x✝¹.2 * (ss x - sm x✝¹.2 + (x.ofLp 2 - zm x✝¹.1) ^ 2) + pC x✝¹.1 x✝¹.2 * (x.ofLp 2 - zm x✝¹.1)) * u x ^ 2)) volume -/ fun_prop]
  --> ⊢ 0 ≤ (∑ i ∈ cells, ∫ (a : Space), BX i a * (0.49982 * gradSq u a + PP i.1 i.2 (ss a) (a.ofLp 2) * u a ^ 2)) + …
  have A:=sum_le_sum fun p (hp:p∈cells)=>cell3 H h hp
  --> A : ∑ i ∈ cells, (∑ m ∈ range 3, QQ u (min m 1) (fc m) i + sT.E fun t => QQ u 2 (fun x => rem x t) i) ≤ ∑ i ∈ cells, ∫ (x : Space), BX i x * (0.49982 * gradSq u x + PP i.1 i.2 (ss x) (x.ofLp 2) * u x ^ 2)
  have B:0≤ ∑m∈range 3,(∑p∈cells,QQ u (min m 1) (fc m) p+∑k∈range 8,(∫x,ff m k x*u x)^2):=sum_nonneg fun m _=>by
    --> m : ℕ;  x✝ : m ∈ range 3
    --> ⊢ 0 ≤ ∑ p ∈ cells, QQ u (min m 1) (fc m) p + ∑ k ∈ range 8, (∫ (x : Space), ff m k x * u x) ^ 2
    simp only [ffu H h]
    --> ⊢ 0 ≤ … + ∑ x ∈ range 8, (∑ p ∈ cells, el (min m 1) x p.1 p.2 * fc m (aU u p.1 p.2)) ^ 2
    exact cert H (min m 1) (by omega) (fun j i=>fc m (aU u j i)) (fun j i=>fc m (aL u j i)) (fun j i=>fc m (aR u j i))
  have cU j i:Continuous (rem (aU u j i)):=remc (by unfold aU E2;/-> j i : ℕ  ⊢ Continuous fun t => (SZ j).E fun z => (SR i).E fun r => (fun z r => u (cyl t z r)) z r -/ fun_prop)
  have cL j i:Continuous (rem (aL u j i)):=remc (by unfold aL;/-> j i : ℕ  ⊢ Continuous fun t => (SR i).E fun r => u (cyl t (zg j) r) -/ fun_prop)
  have cR j i:Continuous (rem (aR u j i)):=remc (by unfold aR;/-> j i : ℕ  ⊢ Continuous fun t => rg i * (SZ j).E fun z => u (cyl t z (rg i)) -/ fun_prop)
  have C:0≤ ∑p∈cells,sT.E fun t=>QQ u 2 (rem · t) p:=by
    rw [←Seg.sum _ _ fun _=>by simp only [QQ,qq];fun_prop,sTE]
    --> ⊢ 0 ≤ ∫ (x : ℝ) in -π..π, ∑ i ∈ cells, QQ u 2 (fun x_1 => rem x_1 x) i
    refine intervalIntegral.integral_nonneg sT.lt.le fun t _=>?_
    --> t : ℝ;  x✝ : t ∈ Set.Icc (-π) π  ⊢ 0 ≤ ∑ i ∈ cells, QQ u 2 (fun x => rem x t) i
    simpa [el,QQ] using cert H 2 (by omega) (fun j i=>rem (aU u j i) t) (fun j i=>rem (aL u j i) t) (fun j i=>rem (aR u j i) t)
  rw [sum_add_distrib] at A B
  --> A : (∑ x ∈ cells, ∑ m ∈ range 3, QQ u (min m 1) (fc m) x + ∑ x ∈ cells, sT.E fun t => QQ u 2 (fun x => rem x t) x) ≤ …
  --> B : 0 ≤ ∑ x ∈ range 3, ∑ p ∈ cells, QQ u (min x 1) (fc x) p + ∑ x ∈ range 3, ∑ k ∈ range 8, (∫ (x_1 : Space), ff x k x_1 * u x_1) ^ 2
  rw [sum_comm] at A;/-> A : (∑ y ∈ range 3, ∑ x ∈ cells, QQ u (min y 1) (fc y) x + …) ≤ … -/ linarith
end
end

-- Module D
section
section
open Real Finset QM Numerics
lemma nuc:nuclei=nucleiOf 5 nZ nX:=rfl
lemma nucs (x:Space):(nuclei.map fun n=>n.1/‖x-n.2‖).sum=∑a∈range 5,nZ a*(1/‖x-ax (nP a)‖):=by
  rw [nuc,sum_nucleiOf];/-> ⊢ ∑ a ∈ range 5, (nZ a, !₂[nX a 0, nX a 1, nX a 2]).1 / ‖x - (nZ a, !₂[nX a 0, nX a 1, nX a 2]).2‖ = … -/ simp [nX,ax,div_eq_mul_inv]
lemma nuce:nuclearRepulsion nuclei=enuc:=by rw [nuc,nuclearRepulsion_nucleiOf];/-> ⊢ ∑ a ∈ range 5, ∑ b ∈ range a, nZ a * nZ b / √(∑ k ∈ range 3, (nX a k - nX b k) ^ 2) = enuc -/ rfl
lemma nZ0 (a):0≤ nZ a:=by unfold nZ;positivity
lemma nZs:∑a∈range 5,nZ a=18:=by norm_num [sum_range_succ,nZ]
lemma far (x:Space) (d:ℝ) (p:0< d) (h:∀a,d^2≤ ss x+(x 2-nP a)^2):∑a∈range 5,nZ a*(1/‖x-ax (nP a)‖)≤ 18*(1/d):=by
  rw [←nZs,sum_mul]
  --> ⊢ ∑ a ∈ range 5, nZ a * (1 / ‖x - ax (nP a)‖) ≤ ∑ i ∈ range 5, nZ i * (1 / d)
  exact sum_le_sum fun a _=>mul_le_mul_of_nonneg_left (one_div_le_one_div_of_le p (le_of_sq_le_sq (by rw [nax];exact h a) (norm_nonneg _))) (nZ0 a)
lemma tangl (s d r:ℝ) (h:0≤ s):tang s d (r^2)≤ softCoulomb s r:=by
  rw [softCoulomb_eq_boys,tang];apply mul_le_mul_of_nonneg_left _ (by positivity)
  --> ⊢ boys 0 (s ^ 2 * d) - boys 1 (s ^ 2 * d) * (s ^ 2 * r ^ 2 - s ^ 2 * d) ≤ boys 0 (s ^ 2 * r ^ 2)
  generalize s^2*d=a;generalize s^2*r^2=b
  --> a b : ℝ  ⊢ boys 0 a - boys 1 a * (b - a) ≤ boys 0 b
  unfold boys
  rw [←intervalIntegral.integral_mul_const,←intervalIntegral.integral_sub (by ii) (by ii)]
  refine intervalIntegral.integral_mono_on zero_le_one (by ii) (by ii) fun t _=>?_
  --> t : ℝ;  x✝ : t ∈ Set.Icc 0 1
  --> ⊢ t ^ (2 * 0) * rexp (-a * t ^ 2) - t ^ (2 * 1) * rexp (-a * t ^ 2) * (b - a) ≤ t ^ (2 * 0) * rexp (-b * t ^ 2)
  have:=mul_le_mul_of_nonneg_left (add_one_le_exp ((a-b)*t^2)) (exp_pos (-a*t^2)).le
  --> this : rexp (-a * t ^ 2) * ((a - b) * t ^ 2 + 1) ≤ rexp (-a * t ^ 2) * rexp ((a - b) * t ^ 2)
  rw [←exp_add] at this;ring_nf at this ⊢;/-> this : a * t ^ 2 * rexp (-(a * t ^ 2)) - t ^ 2 * rexp (-(a * t ^ 2)) * b + rexp (-(a * t ^ 2)) ≤ rexp (-(t ^ 2 * b))  ⊢ a * t ^ 2 * rexp (-(a * t ^ 2)) - t ^ 2 * rexp (-(a * t ^ 2)) * b + rexp (-(a * t ^ 2)) ≤ rexp (-(t ^ 2 * b)) -/ linarith
lemma chordl {l u d:ℝ} (p:0≤ d) (h:l≤ d^2) (k:d^2≤ u):1/d≤ chord l u (d^2)+1/400000*(1/d^2):=by
  unfold chord;split_ifs with c
  --> c : l < 1e-10  ⊢ 1 / d ≤ 100000 + 1 / 400000 * (1 / d ^ 2)
  · rw [←one_div_pow];push_cast;/-> ⊢ 1 / d ≤ 100000 + 1 / 400000 * (1 / d) ^ 2 -/ linarith [sq_nonneg (1/d-200000)]
  --> c : ¬l < 1e-10
  --> ⊢ 1 / d ≤ (l + √l * √u + u - d ^ 2) / (√l * √u * (√l + √u)) + 1 / 400000 * (1 / d ^ 2)
  · have l0:0< l:=by linarith
    obtain ⟨a,a0,rfl⟩:∃a:ℝ,0< a∧a^2=l:=⟨_,sqrt_pos.2 l0,sq_sqrt l0.le⟩
    --> ⊢ 1 / d ≤ (a ^ 2 + √(a ^ 2) * √u + u - d ^ 2) / (√(a ^ 2) * √u * (√(a ^ 2) + √u)) + 1 / 400000 * (1 / d ^ 2)
    obtain ⟨b,b0,rfl⟩:∃a:ℝ,0< a∧a^2=u:=⟨√u,sqrt_pos.2 (by linarith),sq_sqrt (by linarith)⟩
    --> ⊢ 1 / d ≤ (a ^ 2 + √(a ^ 2) * √(b ^ 2) + b ^ 2 - d ^ 2) / (√(a ^ 2) * √(b ^ 2) * (√(a ^ 2) + √(b ^ 2))) + 1 / 400000 * (1 / d ^ 2)
    have A:=sub_nonneg.2 (le_of_sq_le_sq h p)
    --> A : 0 ≤ d - a
    have B:=sub_nonneg.2 (le_of_sq_le_sq k b0.le)
    --> B : 0 ≤ b - d
    have d0:0< d:=by linarith
    refine le_add_of_le_of_nonneg ?_ (by positivity)
    --> ⊢ 1 / d ≤ (a ^ 2 + √(a ^ 2) * √(b ^ 2) + b ^ 2 - d ^ 2) / (√(a ^ 2) * √(b ^ 2) * (√(a ^ 2) + √(b ^ 2)))
    rw [sqrt_sq a0.le,sqrt_sq b0.le,div_le_div_iff₀ d0 (by positivity)]
    --> ⊢ 1 * (a * b * (a + b)) ≤ (a ^ 2 + a * b + b ^ 2 - d ^ 2) * d
    have:0≤ (d-a)*(b-d)*(d+a+b):=by positivity
    linarith
end
end

-- Module L
section
section
open Real Finset QM Numerics
set_option maxHeartbeats 1000000
noncomputable def chi (z:ℝ):ℝ:=if zg 0≤ z∧z< zg nz then 0 else 1
@[fun_prop] lemma chis:Slow chi:=.of_bounded (Measurable.ite measurableSet_Ico measurable_const measurable_const) 1 fun x=>by unfold chi;/-> ⊢ |if zg 0 ≤ x ∧ x < zg nz then 0 else 1| ≤ 1 -/ split_ifs <;> simp
noncomputable def v0 (x:Space):ℝ:=∑p∈cells,BX p x*PP p.1 p.2 (ss x) (x 2)-0.49982*(chi (x 2)*tB x)
noncomputable def v1 (x:Space):ℝ:=∑a∈range 5,nZ a*(1/400000*(1/‖x-ax (nP a)‖^2))
@[fun_prop] lemma v0w:Weight v0:=by unfold v0 PP;/-> ⊢ Weight fun x => ∑ p ∈ cells, BX p x * (pA p.1 p.2 + pB p.1 p.2 * (ss x - sm p.2 + (x.ofLp 2 - zm p.1) ^ 2) + pC p.1 p.2 * (x.ofLp 2 - zm p.1)) - 0.49982 * (chi (x.ofLp 2) * tB x) -/ fun_prop
@[fun_prop] lemma v1w:Weight v1:=by unfold v1;fun_prop
noncomputable def vv (x:Space):=mu+v0 x-v1 x
@[fun_prop] lemma vvw:Weight vv:=by unfold vv;/-> ⊢ Weight fun x => mu + v0 x - v1 x -/ fun_prop
lemma chi0 (H:LN.Facts) {p x} (hp:p∈cells) (h:Inn p x):chi (x 2)=0:=
 if_pos ⟨((zmono H).monotoneOn (by simp) (mcell.1 hp).1.le (Nat.zero_le _)).trans h.1.1,h.1.2.trans_le ((zmono H).monotoneOn (show p.1+1≤ nz from (mcell.1 hp).1) (by simp) (mcell.1 hp).1)⟩
lemma nocell {x} (h:¬∃p∈cells,Inn p x) (F:ℕ×ℕ→ ℝ):∑p∈cells,BX p x*F p=0:=sum_eq_zero fun p hp=>by rw [show BX p x=0 from if_neg fun k=>h ⟨p,hp,k⟩,zero_mul]
lemma oneb (H:LN.Facts) {u} (h:Test u):mu*∫x,u x^2≤ form₁ vv u u+∑m∈range 3,∑k∈range 8,(∫x,ff m k x*u x)^2:=by
  have A:=grid H h
  --> A : 0 ≤ (∫ (x : Space), ∑ p ∈ cells, BX p x * (0.49982 * gradSq u x + PP p.1 p.2 (ss x) (x.ofLp 2) * u x ^ 2)) + ∑ m ∈ range 3, ∑ k ∈ range 8, (∫ (x : Space), ff m k x * u x) ^ 2
  have B:=tailI h chi (fun _=>by unfold chi;positivity) (by fun_prop)
  --> B : 0 ≤ ∫ (x : Space), chi (x.ofLp 2) * (gradSq u x - tB x * u x ^ 2)
  have g:Rapid (gradSq u):=by unfold gradSq;/-> ⊢ Rapid fun x => ∑ k, pd (unit k) u x ^ 2 -/ fun_prop
  have C:∫x,(∑p∈cells,BX p x*(0.49982*gradSq u x+PP p.1 p.2 (ss x) (x 2)*u x^2)+0.49982*(chi (x 2)*(gradSq u x-tB x*u x^2)))≤ ∫x,(0.49982*gradSq u x+v0 x*u x^2):=by
    refine integral_mono (by unfold PP;fun_prop) (by fun_prop) fun x=>?_
    --> x : Space
    --> ⊢ ∑ p ∈ cells, BX p x * (0.49982 * gradSq u x + PP p.1 p.2 (ss x) (x.ofLp 2) * u x ^ 2) + 0.49982 * (chi (x.ofLp 2) * (gradSq u x - tB x * u x ^ 2)) ≤ 0.49982 * gradSq u x + v0 x * u x ^ 2
    by_cases e:∃p∈cells,Inn p x
    --> e : ∃ p ∈ cells, Inn p x
    · obtain ⟨p,a,b⟩:=e
      --> p : ℕ × ℕ;  a : p ∈ cells;  b : Inn p x
      simp [v0,uniq H a b,chi0 H a b]
    --> e : ¬∃ p ∈ cells, Inn p x
    · have:0≤ gradSq u x:=by unfold gradSq;/-> ⊢ 0 ≤ ∑ k, pd (unit k) u x ^ 2 -/ positivity
      simp only [v0,nocell e,chi];/-> ⊢ 0 + 0.49982 * ((if zg 0 ≤ x.ofLp 2 ∧ x.ofLp 2 < zg nz then 0 else 1) * (gradSq u x - tB x * u x ^ 2)) ≤ 0.49982 * gradSq u x + (0 - 0.49982 * ((if zg 0 ≤ x.ofLp 2 ∧ x.ofLp 2 < zg nz then 0 else 1) * tB x)) * u x ^ 2 -/ split_ifs <;> linarith
  rw [integral_add (by unfold PP;fun_prop) (by fun_prop),integral_add (by fun_prop) (by fun_prop),integral_const_mul,integral_const_mul] at C
  --> C : (∫ (a : Space), ∑ p ∈ cells, BX p a * (0.49982 * gradSq u a + PP p.1 p.2 (ss a) (a.ofLp 2) * u a ^ 2)) + 0.49982 * ∫ (a : Space), chi (a.ofLp 2) * (gradSq u a - tB a * u a ^ 2) ≤ (0.49982 * ∫ (a : Space), gradSq u a) + ∫ (a : Space), v0 a * u a ^ 2
  have D:∫x,v1 x*u x^2≤ ∑a∈range 5,nZ a*(1/400000*(4*∫x,gradSq u x)):=by
    simp only [v1,sum_mul,mul_assoc];rw [integral_finsetSum _ fun _ _=>by fun_prop]
    --> ⊢ ∑ i ∈ range 5, ∫ (a : Space), nZ i * (1 / 400000 * (1 / ‖a - ax (nP i)‖ ^ 2 * u a ^ 2)) ≤ …
    simp only [integral_const_mul]
    --> ⊢ ∑ x ∈ range 5, nZ x * (1 / 400000 * ∫ (a : Space), 1 / ‖a - ax (nP x)‖ ^ 2 * u a ^ 2) ≤ …
    exact sum_le_sum fun a _=>mul_le_mul_of_nonneg_left (by linarith [hardy h (ax (nP a))]) (nZ0 a)
  rw [←sum_mul,nZs] at D
  --> D : ∫ (x : Space), v1 x * u x ^ 2 ≤ 18 * (1 / 400000 * (4 * ∫ (x : Space), gradSq u x))
  rw [form₁_self vvw h.trial]
  --> ⊢ mu * ∫ (x : Space), u x ^ 2 ≤ ((∫ (x : Space), gradSq u x) / 2 + ∫ (x : Space), vv x * u x ^ 2) + …
  simp (disch:=fun_prop) only [vv,add_mul,sub_mul,integral_add,integral_sub,integral_const_mul]
  --> ⊢ mu * ∫ (x : Space), u x ^ 2 ≤ (∫ (x : Space), gradSq u x) / 2 + (((mu * ∫ (x : Space), u x ^ 2) + ∫ (a : Space), v0 a * u a ^ 2) - ∫ (a : Space), v1 a * u a ^ 2) + …
  linarith
lemma findc (g:ℕ→ ℝ) (n:ℕ) {x} (a:g 0≤ x) (b:x< g n):∃i< n,g i≤ x∧x< g (i+1):=by
  induction n with
  | zero=>linarith
  | succ n ih=>
    rcases le_or_gt (g n) x with h|h
    · exact ⟨n,by omega,h,b⟩
    · obtain ⟨i,k,l⟩:=ih h;exact ⟨i,by omega,l⟩
lemma potP (j i s z) (h:i≠71):PP j i s z=pot j i s z:=by
  simp only [PP,pA,pB,pC,if_neg h]
  --> ⊢ pot j i (sm i) (zm j) + (pot j i (sm i + 1) (zm j) - pot j i (sm i) (zm j)) * (s - sm i + (z - zm j) ^ 2) + (pot j i (sm i - 1) (zm j + 1) - pot j i (sm i) (zm j)) * (z - zm j) = pot j i s z
  have b n (f:ℕ→ ℝ→ ℝ→ ℝ) (p:∀k,f k (sm i) (zm j)+(f k (sm i+1) (zm j)-f k (sm i) (zm j))*(s-sm i+(z-zm j)^2)+(f k (sm i-1) (zm j+1)-f k (sm i) (zm j))*(z-zm j)=f k s z):=scg (n:=n) fun k _=>p k
  have A:=b nq (fun a s z=>cq a*tang (1/√(wid j i+cv a)) (sm i+(zm j-cp a)^2) (s+(z-cp a)^2)) fun k=>by simp only [tang];/-> k : ℕ  ⊢ (long) -/ ring
  have B:=b 5 (fun a s z=>nZ a*chord (rg i^2+max 0 (max (zg j-nP a) (nP a-zg (j+1)))^2) (rg (i+1)^2+max (zg (j+1)-nP a) (nP a-zg j)^2) (s+(z-nP a)^2)) fun k=>by simp only [chord];split_ifs <;> ring
  simp only [sum_add_distrib,←sum_mul,sum_sub_distrib] at A B
  unfold pot;linear_combination A-B
lemma vle (H:LN.Facts) (x:Space) (hx:ss x<2.2^2):∃w>0,vv x≤ ∑a∈range nq,cq a*softCoulomb (1/√(w+cv a)) ‖x-ax (cp a)‖-1/√(2*π*w)-∑a∈range 5,nZ a*(1/‖x-ax (nP a)‖):=by
  obtain ⟨r0,r1,z0,z1,m⟩:=H.1
  --> r0 : rg 0 = 0;  r1 : 2.2 ≤ rg 71;  z0 : zg 0 ≤ -105;  z1 : 105 ≤ zg nz;  m : mu ≤ 0.1
  have s0:0≤ ss x:=by unfold ss;positivity
  have q a (h:a∈range nq):=(H.2.2.2.1 a (mem_range.1 h)).1.le
  --> q : ∀ a ∈ range nq, 0 ≤ cq a
  by_cases e:∃p∈cells,Inn p x
  --> e : ∃ p ∈ cells, Inn p x
  · obtain ⟨⟨j,i⟩,a,b⟩:=e
    --> j i : ℕ;  a : (j, i) ∈ cells;  b : Inn (j, i) x
    refine ⟨wid j i,(H.2.2.2.2.1 j (mcell.1 a).1 i (mcell.1 a).2).1,?_⟩
    --> ⊢ vv x ≤ ∑ a ∈ range nq, cq a * softCoulomb (1 / √(wid j i + cv a)) ‖x - ax (cp a)‖ - 1 / √(2 * π * wid j i) - …
    simp only [vv,v0,uniq H a b,chi0 H a b]
    --> ⊢ mu + (PP j i (ss x) (x.ofLp 2) - 0.49982 * (0 * tB x)) - v1 x ≤ …
    simp only [Inn] at b
    --> b : (zg j ≤ x.ofLp 2 ∧ x.ofLp 2 < zg (j + 1)) ∧ rg i ^ 2 ≤ ss x ∧ ss x < rg (i + 1) ^ 2
    obtain ⟨⟨b,c⟩,d,e⟩:=b
    --> b : zg j ≤ x.ofLp 2;  c : x.ofLp 2 < zg (j + 1);  d : rg i ^ 2 ≤ ss x;  e : ss x < rg (i + 1) ^ 2
    rw [potP _ _ _ _ (by rintro rfl;nlinarith),pot,v1]
    have A:=sum_le_sum fun a h=>mul_le_mul_of_nonneg_left (tangl (1/√(wid j i+cv a)) (sm i+(zm j-cp a)^2) ‖x-ax (cp a)‖ (by positivity)) (q a h)
    --> A : ∑ i_1 ∈ range nq, cq i_1 * tang (1 / √(wid j i + cv i_1)) (sm i + (zm j - cp i_1) ^ 2) (‖x - ax (cp i_1)‖ ^ 2) ≤ ∑ i_1 ∈ range nq, cq i_1 * softCoulomb (1 / √(wid j i + cv i_1)) ‖x - ax (cp i_1)‖
    --> ⊢ (long)
    have B:=sum_le_sum (s:=range 5) fun a _=>mul_le_mul_of_nonneg_left (chordl (l:=rg i^2+max 0 (max (zg j-nP a) (nP a-zg (j+1)))^2) (u:=rg (i+1)^2+max (zg (j+1)-nP a) (nP a-zg j)^2) (norm_nonneg (x-ax (nP a))) (by
      --> a : ℕ;  x✝ : a ∈ range 5
      --> ⊢ rg i ^ 2 + max 0 (max (zg j - nP a) (nP a - zg (j + 1))) ^ 2 ≤ ‖x - ax (nP a)‖ ^ 2
      rw [nax,←sq_abs (x 2-_)]
      --> ⊢ rg i ^ 2 + max 0 (max (zg j - nP a) (nP a - zg (j + 1))) ^ 2 ≤ ss x + |x.ofLp 2 - nP a| ^ 2
      exact add_le_add d (pow_le_pow_left₀ (le_max_left _ _) (max_le (abs_nonneg _) (max_le (by linarith [le_abs_self (x 2-nP a)]) (by linarith [neg_abs_le (x 2-nP a)]))) 2)) (by
      --> a : ℕ;  x✝ : a ∈ range 5
      --> ⊢ ‖x - ax (nP a)‖ ^ 2 ≤ rg (i + 1) ^ 2 + max (zg (j + 1) - nP a) (nP a - zg j) ^ 2
      rw [nax]
      --> ⊢ ss x + (x.ofLp 2 - nP a) ^ 2 ≤ rg (i + 1) ^ 2 + max (zg (j + 1) - nP a) (nP a - zg j) ^ 2
      exact add_le_add e.le (sq_le_sq' (neg_le.1 (le_max_of_le_right (by linarith))) (le_max_of_le_left (by linarith))))) (nZ0 a)
    --> B : ∑ i ∈ range 5, nZ i * (1 / ‖x - ax (nP i)‖) ≤ ∑ i_1 ∈ range 5, nZ i_1 * (chord (rg i ^ 2 + max 0 (max (zg j - nP i_1) (nP i_1 - zg (j + 1))) ^ 2) (rg (i + 1) ^ 2 + max (zg (j + 1) - nP i_1) (nP i_1 - zg j) ^ 2) (‖x - ax (nP i_1)‖ ^ 2) + 1 / 400000 * (1 / ‖x - ax (nP i_1)‖ ^ 2))
    --> ⊢ (long)
    simp only [mul_add (nZ _),sum_add_distrib,nax] at A B ⊢;linarith
  --> e : ¬∃ p ∈ cells, Inn p x
  · have o:¬(zg 0≤ x 2∧x 2< zg nz):=fun o=>by
      --> o : zg 0 ≤ x.ofLp 2 ∧ x.ofLp 2 < zg nz  ⊢ False
      obtain ⟨j,a,b⟩:=findc zg nz o.1 o.2
      --> j : ℕ;  a : j < nz;  b : zg j ≤ x.ofLp 2 ∧ x.ofLp 2 < zg (j + 1)
      have:2.2≤ rg 72:=r1.trans (H.2.1 71 (by omega)).le
      obtain ⟨i,c,d⟩:=findc (fun i=>rg i^2) 72 (x:=ss x) (by simpa [r0]) (by nlinarith)
      --> i : ℕ;  c : i < 72;  d : rg i ^ 2 ≤ ss x ∧ ss x < rg (i + 1) ^ 2
      exact e ⟨(j,i),mcell.2 ⟨a,c⟩,b,d⟩
    refine ⟨1000^2/(2*π),by positivity,?_⟩
    --> ⊢ vv x ≤ ∑ a ∈ range nq, cq a * softCoulomb (1 / √(1000 ^ 2 / (2 * π) + cv a)) ‖x - ax (cp a)‖ - 1 / √(2 * π * (1000 ^ 2 / (2 * π))) - …
    rw [mul_div_cancel₀ _ (by positivity),sqrt_sq (by norm_num)]
    --> ⊢ vv x ≤ … - 1 / 1000 - …
    have A:=sum_nonneg fun a h=>mul_nonneg (q a h) (show 0≤ softCoulomb (1/√(1000^2/(2*π)+cv a)) ‖x-ax (cp a)‖ by apply softCoulomb_nonneg;/-> ⊢ 0 ≤ 1 / √(1000 ^ 2 / (2 * π) + cv a) -/ positivity)
    --> A : 0 ≤ ∑ i ∈ range nq, cq i * softCoulomb (1 / √(1000 ^ 2 / (2 * π) + cv i)) ‖x - ax (cp i)‖
    have B:=far x 100 (by norm_num) fun a=>by
      --> a : ℕ  ⊢ 100 ^ 2 ≤ ss x + (x.ofLp 2 - nP a) ^ 2
      obtain ⟨a,b⟩: -5≤ nP a∧nP a≤ 5:=by unfold nP;/-> ⊢ (-5 ≤ if a = 0 then -2.57 else if a = 1 then 0 else if a = 2 then 2.57 else if a = 3 then -4.794 else 4.794) ∧ (if a = 0 then -2.57 else if a = 1 then 0 else if a = 2 then 2.57 else if a = 3 then -4.794 else 4.794) ≤ 5 -/ split_ifs <;> norm_num
      --> ⊢ 100 ^ 2 ≤ ss x + (x.ofLp 2 - nP a✝) ^ 2
      rcases not_and_or.1 o with o|o <;> push Not at o
      --> o : x.ofLp 2 < zg 0
      · have:=o.trans_le z0;/-> this : x.ofLp 2 < -105 -/ nlinarith only [this,a,s0]
      --> o : zg nz ≤ x.ofLp 2
      · have:=z1.trans o;/-> this : 105 ≤ x.ofLp 2 -/ nlinarith only [this,b,s0]
    --> B : ∑ a ∈ range 5, nZ a * (1 / ‖x - ax (nP a)‖) ≤ 18 * (1 / 100)
    have C:0≤ v1 x:=sum_nonneg fun a _=>mul_nonneg (nZ0 a) (by positivity)
    simp only [vv,v0,nocell e,chi,if_neg o];/-> ⊢ mu + (0 - 0.49982 * (1 * tB x)) - v1 x ≤ … -/ linarith [tBl x hx.le]
lemma lower (H:LN.Facts) (ψ) (h:((molecule 18 9 nuclei).confine region).IsState ψ):lowE≤ (molecule 18 9 nuclei).energy ψ:=by
  obtain ⟨a,b,⟨P,I⟩,N⟩:=h
  --> a : ContDiff ℝ (↑⊤) ψ;  b : HasCompactSupport ψ;  N : ∫ (x : Fin 18 → Space), ψ x ^ 2 = 1
  --> P : (molecule 18 9 nuclei).Allowed ψ
  --> I : ∀ (x : Fin 18 → Space), ψ x ≠ 0 → ∀ (i : Fin 18), x i ∈ region
  have T:Test ψ:=⟨a,b⟩
  have F s:=filling_squares (up:=9) (e:=mu) (t:=range 3×ˢ range 8) (w:=fun _=>1) (f:=fun p=>ff p.1 p.2) s (by omega) P T vvw (fun _ _=>ffr _ _) (by simp) fun u hu=>by simpa only [sum_product,one_mul] using oneb H hu
  --> F : ∀ (s : ℕ), (↑(spinCount 18 9 s) * mu - ∑ a ∈ range 3 ×ˢ range 8, 1 * ∫ (y : Space), ff a.1 a.2 y ^ 2) * ∫ (x : Config 18), ψ x ^ 2 ≤ ∑ i with spin 9 i = s, ((∫ (x : Config 18), gradSqOf i ψ x) / 2 + ∫ (x : Config 18), vv (x i) * ψ x ^ 2)
  have A:=add_spins (F 0) (F 1)
  --> A : ((↑(spinCount 18 9 0) * mu - ∑ a ∈ range 3 ×ˢ range 8, 1 * ∫ (y : Space), ff a.1 a.2 y ^ 2) * ∫ (x : Config 18), ψ x ^ 2) + (↑(spinCount 18 9 1) * mu - ∑ a ∈ range 3 ×ˢ range 8, 1 * ∫ (y : Space), ff a.1 a.2 y ^ 2) * ∫ (x : Config 18), ψ x ^ 2 ≤ ∑ i, ((∫ (x : Config 18), gradSqOf i ψ x) / 2 + ∫ (x : Config 18), vv (x i) * ψ x ^ 2)
  have e:∑p∈range 3×ˢ range 8,1*∫x,ff p.1 p.2 x^2=∑m∈range 3,nrm (min m 1):=by
    rw [sum_product];/-> ⊢ ∑ x ∈ range 3, ∑ y ∈ range 8, 1 * ∫ (x_1 : Space), ff (x, y).1 (x, y).2 x_1 ^ 2 = ∑ m ∈ range 3, nrm (min m 1) -/ exact scg fun m hm=>by simp only [one_mul,fff H hm,cells,sum_product,nrm]
  rw [e,N,show spinCount 18 9 0=9 by simp [spinCount],show spinCount 18 9 1=9 by norm_num [spinCount],sum_add_distrib] at A
  --> A : (↑9 * mu - ∑ m ∈ range 3, nrm (min m 1)) * 1 + (↑9 * mu - ∑ m ∈ range 3, nrm (min m 1)) * 1 ≤ ∑ x, (∫ (x_1 : Config 18), gradSqOf x ψ x_1) / 2 + ∑ x, ∫ (x_1 : Config 18), vv (x_1 x) * ψ x_1 ^ 2
  have W:=(regular_molecule 18 9 nuclei).weight
  --> W : Weight (molecule 18 9 nuclei).potential
  have w (i:Fin 18):Integrable fun x:Config 18=>vv (x i)*ψ x^2:=by fun_prop
  have B:∫x,(∑i,vv (x i)*ψ x^2+(enuc-selfE)*ψ x^2)≤ ∫x,(molecule 18 9 nuclei).potential x*ψ x^2:=by
    refine integral_mono_ae (by fun_prop) (by fun_prop) ?_
    --> ⊢ (fun x => …) ≤ᵐ[volume] fun x => …
    filter_upwards [ae_distinct] with x hx
    --> x : Fin 18 → Space;  hx : ∀ (i j : Fin 18), i ≠ j → x i ≠ x j
    --> ⊢ ∑ i, vv (x i) * ψ x ^ 2 + (enuc - selfE) * ψ x ^ 2 ≤ (molecule 18 9 nuclei).potential x * ψ x ^ 2
    by_cases z:ψ x=0
    --> z : ψ x = 0
    · simp [z]
    --> z : ¬ψ x = 0
    rw [←sum_mul,←add_mul];apply mul_le_mul_of_nonneg_right _ (sq_nonneg _)
    --> ⊢ ∑ i, vv (x i) + (enuc - selfE) ≤ (molecule 18 9 nuclei).potential x
    choose w w0 hw using fun i=>vle H (x i) (I x z i)
    --> w : Fin 18 → ℝ;  w0 : ∀ (i : Fin 18), w i > 0
    --> hw : ∀ (i : Fin 18), vv (x i) ≤ ∑ a ∈ range nq, cq a * softCoulomb (1 / √(w i + cv a)) ‖x i - ax (cp a)‖ - 1 / √(2 * π * w i) - ∑ a ∈ range 5, nZ a * (1 / ‖x i - ax (nP a)‖)
    have O:=(onsager_clouds x w0 (range nq) cq (fun a=>ax (cp a)) fun a h=>(H.2.2.2.1 a (mem_range.1 h)).2).trans (sum_le_sum fun i _=>sum_le_sum fun j hj=>softCoulomb_le _ (norm_pos_iff.2 (sub_ne_zero.2 (hx i j (mem_Iio.1 hj).ne'))))
    --> O : ∑ i, (∑ a ∈ range nq, cq a * softCoulomb (1 / √(w i + cv a)) ‖x i - ax (cp a)‖ - 1 / √(2 * π * w i)) - (∑ a ∈ range nq, ∑ b ∈ range nq, cq a * softCoulomb (1 / √(cv a + cv b)) ‖ax (cp a) - ax (cp b)‖ * cq b) / 2 ≤ ∑ i, ∑ i_1 < i, 1 / ‖x i - x i_1‖
    have e:(∑a∈range nq,∑b∈range nq,cq a*softCoulomb (1/√(cv a+cv b)) ‖ax (cp a)-ax (cp b)‖*cq b)/2=selfE:=by
      simp only [softCoulomb_eq_boys,nax];/-> ⊢ (∑ x ∈ range nq, ∑ x_1 ∈ range nq, cq x * (2 * (1 / √(cv x + cv x_1)) / √π * boys 0 ((1 / √(cv x + cv x_1)) ^ 2 * (ss (ax (cp x)) + ((ax (cp x)).ofLp 2 - cp x_1) ^ 2))) * cq x_1) / 2 = selfE -/ simp [ss,ax,selfE]
    have S:=sum_le_sum (s:=univ) fun i _=>hw i
    --> S : ∑ i, vv (x i) ≤ ∑ i, (∑ a ∈ range nq, cq a * softCoulomb (1 / √(w i + cv a)) ‖x i - ax (cp a)‖ - 1 / √(2 * π * w i) - ∑ a ∈ range 5, nZ a * (1 / ‖x i - ax (nP a)‖))
    simp only [molecule,coulomb,nucs,nuce,sum_sub_distrib] at O S ⊢;linarith
  rw [integral_add (by fun_prop) (by fun_prop),integral_finsetSum _ fun i _=>w i,integral_const_mul,N] at B
  --> B : (∑ i, ∫ (a : Config 18), vv (a i) * ψ a ^ 2) + (enuc - selfE) * 1 ≤ …
  rw [energy_eq W T.trial]
  --> ⊢ lowE ≤ ∑ i, (∫ (x : Config 18), gradSqOf i ψ x) / (2 * (molecule 18 9 nuclei).mass i) + ∫ (x : Fin 18 → Space), (molecule 18 9 nuclei).potential x * ψ x ^ 2
  simp only [show ∀i,(molecule 18 9 nuclei).mass i=1 from fun _=>rfl,mul_one,lowE]
  --> ⊢ 18 * mu - 2 * (nrm 0 + 2 * nrm 1) - selfE + enuc ≤ ∑ x, (∫ (x_1 : Config 18), gradSqOf x ψ x_1) / 2 + …
  norm_num [sum_range_succ] at A;/-> A : 9 * mu - (nrm 0 + nrm 1 + nrm 1) + (9 * mu - (nrm 0 + nrm 1 + nrm 1)) ≤ … -/ linarith
end
end

-- Module UN
def UN.Facts : Prop :=
  (∀ «p» : ℕ, «p» < (Numerics.«nb») → (((0 : ℝ) < (Numerics.«ba» «p»)) ∧ ((Numerics.«bm» «p») < (3 : ℕ)))) ∧
  (∀ «i» : ℕ, «i» < (9 : ℕ) → ((0 : ℝ) < (Numerics.«gW» «i» «i»))) ∧
  True
section

end

-- Module U
section
section
open Real Finset QM Numerics
set_option maxHeartbeats 1000000
noncomputable def pr (p c:ℕ):=gto (ba p) (ax (bz p)) fun k=>bl p c k
noncomputable def bb (p:ℕ) (x:Space):=∑c∈range 15,bc p c*pr p c x
lemma XP0 {p q l t} (h:l< t):XP p q l t=0:=by rw [XP];/-> ⊢ (if l < t then 0 else if l = 0 then 1 else (if t = 0 then 0 else 1 / (2 * (ba p + ba q)) * XP p q (l - 1) (t - 1)) + ↑(t + 1) * XP p q (l - 1) (t + 1)) = 0 -/ simp [h]
lemma xpe (p q i j t):qm_product (ba p) 0 i (ba q) 0 j t=XP p q (i+j) t:=by
  suffices qm_expansion i j t (1/(2*(ba p+ba q))) 0 0=XP p q (i+j) t by simpa [qm_product] using this
  induction i generalizing t with
  | zero=>
    --> ⊢ qm_expansion 0 j t (1 / (2 * (ba p + ba q))) 0 0 = XP p q (0 + j) t
    induction j generalizing t with
    --> ⊢ qm_expansion 0 0 t (1 / (2 * (ba p + ba q))) 0 0 = XP p q (0 + 0) t
    | zero=>rw [qm_expansion,XP];simp
    --> ih : ∀ (t : ℕ), qm_expansion 0 j t (1 / (2 * (ba p + ba q))) 0 0 = XP p q (0 + j) t
    --> ⊢ qm_expansion 0 (j + 1) t (1 / (2 * (ba p + ba q))) 0 0 = XP p q (0 + (j + 1)) t
    | succ j ih=>rw [qm_expansion,XP];simp only [Nat.add_sub_cancel,ih];simp
  --> ih : ∀ (t : ℕ), qm_expansion i j t (1 / (2 * (ba p + ba q))) 0 0 = XP p q (i + j) t
  --> ⊢ qm_expansion (i + 1) j t (1 / (2 * (ba p + ba q))) 0 0 = XP p q (i + 1 + j) t
  | succ i ih=>rw [qm_expansion,XP];simp only [Nat.add_sub_cancel,ih,show i+1+j-1=i+j by omega];simp
lemma ove (p q k i j):ov p q k i j=qm_overlap (ba p) (bX p k) i (ba q) (bX q k) j:=by
  unfold ov bX;/-> ⊢ (if k = 2 then qm_overlap (ba p) (bz p) i (ba q) (bz q) j else XP p q (i + j) 0 * √(π / (ba p + ba q))) = qm_overlap (ba p) (if k = 2 then bz p else 0) i (ba q) (if k = 2 then bz q else 0) j -/ split_ifs <;> simp [qm_overlap,xpe]
lemma sloe (p q k i j):slo p q k i j=qm_slopes (ba p) (bX p k) i (ba q) (bX q k) j:=by simp only [slo,ove,qm_slopes]
lemma gE (p q t u) (b:ℝ):(if EZ p q t u=0 then 0 else ES p q t u*b)=ES p q t u*b:=by by_cases h:ES p q t u=0 <;> simp [EZ,h]
lemma gH (t) (b:ℝ):(if HZ t=0 then 0 else hc t*b)=hc t*b:=by by_cases h:hc t=0 <;> simp [HZ,h]
lemma gd (a b:ℝ) [Decidable (a=0)]:(if a=0 then 0 else a*b)=a*b:=by split_ifs with h <;> simp [h]
noncomputable def pl (p:ℕ) (s:ℝ):ℝ:=∑k∈range 4,bg p k*s^k
@[fun_prop] lemma plc (p):Continuous (pl p):=by unfold pl;/-> ⊢ Continuous fun s => ∑ k ∈ range 4, bg p k * s ^ k -/ fun_prop
lemma RMe (a:ℝ) (h:0< a) (n):∫r in (0:ℝ)..2.2,r*(r^2)^n*exp (-a*r^2)=RM a n:=by
  have I (n:ℕ):=intervalIntegral.integral_eq_sub_of_hasDerivAt (a:=0) (b:=2.2) (f':=fun r=>2*n*(r*(r^2)^(n-1)*exp (-a*r^2))-2*a*(r*(r^2)^n*exp (-a*r^2))) (fun r _=>(((hasDerivAt_pow 2 r).fun_pow n).fun_mul ((hasDerivAt_pow 2 r).const_mul (-a)).exp).congr_deriv (by push_cast;ring)) (by ii)
  --> I : ∀ (n : ℕ), ∫ (y : ℝ) in 0..2.2, 2 * ↑n * (y * (y ^ 2) ^ (n - 1) * rexp (-a * y ^ 2)) - 2 * a * (y * (y ^ 2) ^ n * rexp (-a * y ^ 2)) = (2.2 ^ 2) ^ n * rexp (-a * 2.2 ^ 2) - (0 ^ 2) ^ n * rexp (-a * 0 ^ 2)
  induction n with
  | zero=>
    --> ⊢ ∫ (r : ℝ) in 0..2.2, r * (r ^ 2) ^ 0 * rexp (-a * r ^ 2) = RM a 0
    have J:=I 0
    --> J : ∫ (y : ℝ) in 0..2.2, 2 * ↑0 * (y * (y ^ 2) ^ (0 - 1) * rexp (-a * y ^ 2)) - 2 * a * (y * (y ^ 2) ^ 0 * rexp (-a * y ^ 2)) = (2.2 ^ 2) ^ 0 * rexp (-a * 2.2 ^ 2) - (0 ^ 2) ^ 0 * rexp (-a * 0 ^ 2)
    rw [intervalIntegral.integral_sub (by ii) (by ii),intervalIntegral.integral_const_mul,intervalIntegral.integral_const_mul] at J
    --> J : (2 * ↑0 * ∫ (x : ℝ) in 0..2.2, x * (x ^ 2) ^ (0 - 1) * rexp (-a * x ^ 2)) - 2 * a * ∫ (x : ℝ) in 0..2.2, x * (x ^ 2) ^ 0 * rexp (-a * x ^ 2) = …
    rw [RM,if_pos rfl,eq_div_iff (by positivity)];norm_num at J ⊢;/-> J : -(2 * a * ∫ (x : ℝ) in 0..11 / 5, x * rexp (-(a * x ^ 2))) = rexp (-(a * (121 / 25))) - 1  ⊢ (∫ (r : ℝ) in 0..11 / 5, r * rexp (-(a * r ^ 2))) * (2 * a) = 1 - rexp (-(a * (121 / 25))) -/ linarith
  | succ n ih=>
    --> ih : ∫ (r : ℝ) in 0..2.2, r * (r ^ 2) ^ n * rexp (-a * r ^ 2) = RM a n
    --> ⊢ ∫ (r : ℝ) in 0..2.2, r * (r ^ 2) ^ (n + 1) * rexp (-a * r ^ 2) = RM a (n + 1)
    have J:=I (n+1)
    --> J : ∫ (y : ℝ) in 0..2.2, 2 * ↑(n + 1) * (y * (y ^ 2) ^ (n + 1 - 1) * rexp (-a * y ^ 2)) - 2 * a * (y * (y ^ 2) ^ (n + 1) * rexp (-a * y ^ 2)) = (2.2 ^ 2) ^ (n + 1) * rexp (-a * 2.2 ^ 2) - (0 ^ 2) ^ (n + 1) * rexp (-a * 0 ^ 2)
    rw [intervalIntegral.integral_sub (by ii) (by ii),intervalIntegral.integral_const_mul,intervalIntegral.integral_const_mul,Nat.add_sub_cancel,ih] at J
    --> J : 2 * ↑(n + 1) * RM a n - 2 * a * ∫ (x : ℝ) in 0..2.2, x * (x ^ 2) ^ (n + 1) * rexp (-a * x ^ 2) = …
    rw [RM,if_neg (by omega),eq_div_iff (by positivity)];norm_num at J ⊢;/-> J : 2 * (↑n + 1) * RM a n - 2 * a * ∫ (x : ℝ) in 0..11 / 5, x * (x ^ 2) ^ (n + 1) * rexp (-(a * x ^ 2)) = (121 / 25) ^ (n + 1) * rexp (-(a * (121 / 25)))  ⊢ (∫ (r : ℝ) in 0..11 / 5, r * (r ^ 2) ^ (n + 1) * rexp (-(a * r ^ 2))) * (2 * a) = 2 * (↑n + 1) * RM a n - (121 / 25) ^ (n + 1) * rexp (-(a * (121 / 25))) -/ linarith
lemma prt {p} (h:0< ba p) (c):Trial (pr p c):=by unfold pr;/-> ⊢ Trial (gto (ba p) (ax (bz p)) fun k => bl p c ↑k) -/ fun_prop (disch:=assumption)
lemma bbt {p} (h:0< ba p):Trial (bb p):=by have:=prt h;unfold bb;/-> this : ∀ (c : ℕ), Trial (pr p c)  ⊢ Trial fun x => ∑ c ∈ range 15, bc p c * pr p c x -/ fun_prop
noncomputable def hg (p q:ℕ) (t:ℕ×ℕ) (x:Space):=hermiteGauss (ba p+ba q) ![t.1,t.2,0] (ax (pc p q)-x)
lemma hcs (t:ℕ) (F:ℕ→ ℝ):∑i∈range (t+1),qm_gauss_coefficient t i 0*F i=hc t*F (t/2):=by
  have e:∀n t:ℕ,t≠2*n→ qm_gauss_coefficient t n 0=0:=by
    intro n;induction n with
    | zero=>intro t h;rw [qm_gauss_coefficient,if_pos (by omega)]
    | succ n ih=>
      intro t h;rw [qm_gauss_coefficient]
      by_cases k:t-1=0
      · simp [k]
      · simp [ih (t-2) (by omega)]
  exact sum_eq_single_of_mem (t/2) (mem_range.2 (by omega)) fun i _ h=>by rw [e i t (by omega),zero_mul]
lemma hcz (a t u y z):hermiteCoulomb 0 a ![t,u,0] (ax y-ax z)=hc t*(hc u*hF a (y-z) (t/2+u/2)):=by
  have h (x:ℝ):qm_gauss_coefficient 0 0 x=1:=by rw [qm_gauss_coefficient];simp
  rw [hermiteCoulomb_eq_sum];simp [ax,hcs,h,hF]
noncomputable def vn (x:Space):ℝ:= -(nuclei.map fun n=>n.1/‖x-n.2‖).sum
@[fun_prop] lemma vnw:Weight vn:=by unfold vn;simp only [nucs];fun_prop
noncomputable def ins (x:Space):ℝ:=if ss x<2.2^2 then 1 else 0
noncomputable def gg (p:ℕ) (x:Space):=gto (ba p) (ax (bz p)) (fun k=>bl p 0 k) x
lemma bbe (p x):bb p x=(2.2^2-ss x)*(pl p (ss x)*pr p 0 x):=by
  simp [-pow_ite,bb,sum_range_succ,pr,gto,Fin.prod_univ_three,bl,bc,bd,mx,my,pl,ss,ax];ring
noncomputable def cb (p:ℕ) (x:Space):=ins x*bb p x
lemma cbt {p} (h:0< ba p):Trial (cb p):=by
  have e:cb p=fun x=>max (2.2^2-ss x) 0*(pl p (ss x)*pr p 0 x):=by
    ext x;rw [cb,bbe,ins];split_ifs with k
    --> x : Space;  k : ss x < 2.2 ^ 2
    --> ⊢ 1 * ((2.2 ^ 2 - ss x) * (pl p (ss x) * pr p 0 x)) = max (2.2 ^ 2 - ss x) 0 * (pl p (ss x) * pr p 0 x)
    · rw [max_eq_left (by linarith),one_mul]
    --> x : Space;  k : ¬ss x < 2.2 ^ 2
    --> ⊢ 0 * ((2.2 ^ 2 - ss x) * (pl p (ss x) * pr p 0 x)) = max (2.2 ^ 2 - ss x) 0 * (pl p (ss x) * pr p 0 x)
    · rw [max_eq_right (by linarith)];/-> ⊢ 0 * ((2.2 ^ 2 - ss x) * (pl p (ss x) * pr p 0 x)) = 0 * (pl p (ss x) * pr p 0 x) -/ simp
  have:=prt h 0
  --> this : Trial (pr p 0)
  rw [e];unfold pl ss;/-> ⊢ Trial fun x => max (2.2 ^ 2 - (x.ofLp 0 ^ 2 + x.ofLp 1 ^ 2)) 0 * ((∑ k ∈ range 4, bg p k * (x.ofLp 0 ^ 2 + x.ofLp 1 ^ 2) ^ k) * pr p 0 x) -/ fun_prop
lemma bbc {p} (h:bm p<3) (t z r):bb p (cyl t z r)=(2.2^2-r^2)*pl p (r^2)*(if bm p=0 then 1 else r)*tg (bm p) t*(exp (-ba p*r^2)*exp (-ba p*(z-bz p)^2)):=by
  rw [bbe,pr,gto,nax,ssc,cy2,mul_add (-ba p),exp_add]
  --> ⊢ (2.2 ^ 2 - r ^ 2) * (pl p (r ^ 2) * ((∏ k, ((cyl t z r).ofLp k - (ax (bz p)).ofLp k) ^ bl p 0 ↑k) * …)) = ((2.2 ^ 2 - r ^ 2) * pl p (r ^ 2) * if bm p = 0 then 1 else r) * tg (bm p) t * (rexp (-ba p * r ^ 2) * rexp (-ba p * (z - bz p) ^ 2))
  obtain e|e|e:bm p=0∨bm p=1∨bm p=2:=by omega
  all_goals (simp [Fin.prod_univ_three,bl,mx,my,e,tg,cyl,ax,mul_assoc])
variable {p q r s:ℕ} (P:0< ba p) (Q:0< ba q)
include P Q
lemma hgr (t):Rapid (hg p q t):=HermiteGaussian.rapid (add_pos P Q)
lemma bbm (x):bb p x*bb q x=∑t∈range 19×ˢ range 19,EE p q t.1 t.2*hg p q t x:=by
  have ex c d k (F:ℕ→ ℝ):∑t∈range (bl p c k+bl q d k+1),qm_product (ba p) 0 (bl p c k) (ba q) 0 (bl q d k) t*F t=∑t∈range 19,qm_product (ba p) 0 (bl p c k) (ba q) 0 (bl q d k) t*F t:=
    by exact sum_subset (range_mono (by unfold bl;split_ifs <;> omega)) fun t _ h=>by rw [qm_product_eq_zero (by simpa using h),zero_mul]
  have ce:productCentre (ba p) (ax (bz p)) (ba q) (ax (bz q))=ax (pc p q):=by ext k;/-> k : Fin 3  ⊢ (productCentre (ba p) (ax (bz p)) (ba q) (ax (bz q))).ofLp k = (ax (pc p q)).ofLp k -/ fin_cases k <;> simp [productCentre,ax,pc]
  rw [bb,bb,sum_mul_sum];simp only [EE,←xpe,sum_mul]
  --> ⊢ ∑ i ∈ range 15, ∑ j ∈ range 15, bc p i * pr p i x * (bc q j * pr q j x) = ∑ x_1 ∈ range 19 ×ˢ range 19, ∑ x_2 ∈ range 15, ∑ i ∈ range 15, bc p x_2 * bc q i * qm_product (ba p) 0 (bl p x_2 0) (ba q) 0 (bl q i 0) x_1.1 * qm_product (ba p) 0 (bl p x_2 1) (ba q) 0 (bl q i 1) x_1.2 * qm_product (ba p) (bz p) 0 (ba q) (bz q) 0 0 * hg p q x_1 x
  rw [sum_comm (s:=_×ˢ _)];refine sum_congr rfl fun c _=>?_
  --> c : ℕ;  x✝ : c ∈ range 15
  --> ⊢ ∑ j ∈ range 15, bc p c * pr p c x * (bc q j * pr q j x) = ∑ x_1 ∈ range 19 ×ˢ range 19, ∑ i ∈ range 15, bc p c * bc q i * qm_product (ba p) 0 (bl p c 0) (ba q) 0 (bl q i 0) x_1.1 * qm_product (ba p) 0 (bl p c 1) (ba q) 0 (bl q i 1) x_1.2 * … * hg p q x_1 x
  rw [sum_comm];refine sum_congr rfl fun d _=>?_
  --> d : ℕ;  x✝ : d ∈ range 15
  --> ⊢ bc p c * pr p c x * (bc q d * pr q d x) = ∑ x_1 ∈ range 19 ×ˢ range 19, bc p c * bc q d * qm_product (ba p) 0 (bl p c 0) (ba q) 0 (bl q d 0) x_1.1 * qm_product (ba p) 0 (bl p c 1) (ba q) 0 (bl q d 1) x_1.2 * … * hg p q x_1 x
  rw [mul_mul_mul_comm,pr,pr,gto_mul (add_pos P Q),ce]
  --> ⊢ (bc p c * bc q d * hermiteSum (ba p) (ax (bz p)) (fun k => bl p c ↑k) (ba q) (ax (bz q)) (fun k => bl q d ↑k) fun t => hermiteGauss (ba p + ba q) t (ax (pc p q) - x)) = …
  simp only [hermiteSum,show ∀z,ax z 0=0 from fun _=>rfl,show ∀z,ax z 1=0 from fun _=>rfl,show ∀z,ax z 2=z from fun _=>rfl,ex,show ∀p c,bl p c (2:Fin 3).val=0 from fun _ _=>rfl,Fin.val_zero,Fin.val_one,zero_add,sum_range_one]
  simp only [sum_product,mul_sum,hg,mul_assoc]
lemma erie (R:0< ba r) (S:0< ba s):∫x,∫y,(bb p x*bb q x)*(bb r y*bb s y)/‖x-y‖=eri p q r s:=by
  simp only [bbm P Q,bbm R S]
  --> ⊢ ∫ (x : Space) (y : Space), ((∑ t ∈ range 19 ×ˢ range 19, EE p q t.1 t.2 * hg p q t x) * ∑ t ∈ range 19 ×ˢ range 19, EE r s t.1 t.2 * hg r s t y) / ‖x - y‖ = eri p q r s
  rw [repulsion_sum_sum _ _ _ _ (fun _ _=>hgr P Q _) (fun _ _=>hgr R S _)]
  --> ⊢ ∑ i ∈ range 19 ×ˢ range 19, EE p q i.1 i.2 * ∑ j ∈ range 19 ×ˢ range 19, EE r s j.1 j.2 * ∫ (x : Space) (y : Space), hg p q i x * hg r s j y / ‖x - y‖ = eri p q r s
  have b n x:(if n≤ 36 then qm_boys_down n (36-n) x (exp (-x)) (boys 36 x) else boys n x)=boys n x:=by split_ifs with h;/-> h : n ≤ 36  ⊢ qm_boys_down n (36 - n) x (rexp (-x)) (boys 36 x) = boys n x -/ exacts [boys_down h x,rfl]
  have v (a b c d:ℕ):![a,b,0]+![c,d,0]=![a+c,b+d,0]:=by simp
  simp only [eri,gd,gE,gH]
  simp only [hg,hermiteGauss_repulsion (add_pos P Q) (add_pos R S),v,hcz,eri,Nat.cast_zero,gd,b,sum_product,mul_sum,ES,hF]
  iterate 4 (refine Finset.sum_congr (M:=ℝ) rfl fun _ _=>?_)
  --> x✝⁶ : x✝⁷ ∈ range 19;  x✝⁴ : x✝⁵ ∈ range 19;  x✝² : x✝³ ∈ range 19;  x✝ : x✝¹ ∈ range 19  ⊢ (long)
  simp only [Matrix.cons_val,add_zero];ac_rfl
lemma atte (z):∫x,1/‖x-ax z‖*(bb p x*bb q x)=att p q z:=by
  have:=hgr P Q
  --> this : ∀ (t : ℕ × ℕ), Rapid (hg p q t)
  simp only [bbm P Q,mul_sum,mul_left_comm (1/_:ℝ)]
  --> ⊢ ∫ (x : Space), ∑ x_1 ∈ range 19 ×ˢ range 19, EE p q x_1.1 x_1.2 * (1 / ‖x - ax z‖ * hg p q x_1 x) = att p q z
  rw [integral_finsetSum _ fun _ _=>by fun_prop]
  --> ⊢ ∑ i ∈ range 19 ×ˢ range 19, ∫ (a : Space), EE p q i.1 i.2 * (1 / ‖a - ax z‖ * hg p q i a) = att p q z
  simp only [integral_const_mul,hg,hermiteGauss_coulomb (add_pos P Q),hcz,sum_product,att,gd]
lemma hhe:form₁ (fun x=>vn x+8.2) (bb p) (bb q)=hh p q:=by
  have a:=bbt P
  --> a : Trial (bb p)
  have b:=bbt Q
  --> b : Trial (bb q)
  have X p (k:Fin 3):ax (bz p) k=bX p k:=by fin_cases k <;> simp [ax,bX]
  have e:form₁ (fun _=>8.2) (bb p) (bb q)=kin p q+8.2*ovl p q:=by
    unfold bb;rw [form₁_sum_sum (by fun_prop) _ _ _ _ (fun _ _=>prt P _) (fun _ _=>prt Q _),kin,ovl]
    --> ⊢ ∑ i ∈ range 15, ∑ j ∈ range 15, bc p i * form₁ (fun x => 8.2) (pr p i) (pr q j) * bc q j = ∑ c ∈ range 15, ∑ d ∈ range 15, (bc p c * ∑ k ∈ range 3, (∏ j ∈ range 3, if j = k then slo p q j (bl p c j) (bl q d j) else ov p q j (bl p c j) (bl q d j)) / 2) * bc q d + 8.2 * ∑ c ∈ range 15, ∑ d ∈ range 15, (bc p c * ∏ j ∈ range 3, ov p q j (bl p c j) (bl q d j)) * bc q d
    iterate 2 (rw [mul_sum _ _ (8.2:ℝ),←sum_add_distrib];refine sum_congr rfl fun _ _=>?_)
    --> x✝² : x✝³ ∈ range 15;  x✝ : x✝¹ ∈ range 15
    --> ⊢ bc p x✝³ * form₁ (fun x => 8.2) (pr p x✝³) (pr q x✝¹) * bc q x✝¹ = (bc p x✝³ * ∑ k ∈ range 3, (∏ j ∈ range 3, if j = k then slo p q j (bl p x✝³ j) (bl q x✝¹ j) else ov p q j (bl p x✝³ j) (bl q x✝¹ j)) / 2) * bc q x✝¹ + 8.2 * ((bc p x✝³ * ∏ j ∈ range 3, ov p q j (bl p x✝³ j) (bl q x✝¹ j)) * bc q x✝¹)
    rw [form₁_eq (by fun_prop) (prt P _) (prt Q _),integral_const_mul]
    --> ⊢ bc p x✝³ * (∑ k, (∫ (x : Space), pd (unit k) (pr p x✝³) x * pd (unit k) (pr q x✝¹) x) / 2 + 8.2 * ∫ (a : Space), pr p x✝³ a * pr q x✝¹ a) * bc q x✝¹ = …
    simp only [ove,sloe,pr,gto_slopes (add_pos P Q),gto_overlap (add_pos P Q),X,Finset.sum_range,Finset.prod_range,Fin.val_inj];ring
  --> e : form₁ (fun x => 8.2) (bb p) (bb q) = kin p q + 8.2 * ovl p q
  rw [hh,←e,form₁_eq (by fun_prop) a b,form₁_eq (by fun_prop) a b]
  --> ⊢ ∑ k, (∫ (x : Space), pd (unit k) (bb p) x * pd (unit k) (bb q) x) / 2 + ∫ (x : Space), (vn x + 8.2) * (bb p x * bb q x) = (∑ k, (∫ (x : Space), pd (unit k) (bb p) x * pd (unit k) (bb q) x) / 2 + ∫ (x : Space), 8.2 * (bb p x * bb q x)) - ∑ a ∈ range 5, nZ a * att p q (nP a)
  simp only [add_mul];rw [integral_add (by fun_prop) (by fun_prop)]
  --> ⊢ … + ((∫ (a : Space), vn a * (bb p a * bb q a)) + ∫ (a : Space), 8.2 * (bb p a * bb q a)) = …
  simp only [vn,nucs,neg_mul,integral_neg,sum_mul,mul_assoc]
  --> ⊢ … + ((-∫ (a : Space), ∑ x ∈ range 5, nZ x * (1 / ‖a - ax (nP x)‖ * (bb p a * bb q a))) + …) = (… + ∫ (a : Space), 8.2 * (bb p a * bb q a)) - …
  rw [integral_finsetSum _ fun _ _=>by fun_prop]
  --> ⊢ … + ((-∑ i ∈ range 5, ∫ (a : Space), nZ i * (1 / ‖a - ax (nP i)‖ * (bb p a * bb q a))) + …) = …
  simp only [integral_const_mul,atte P Q];/-> ⊢ … + (-∑ x ∈ range 5, nZ x * att p q (nP x) + 8.2 * ∫ (a : Space), bb p a * bb q a) = (… + 8.2 * ∫ (a : Space), bb p a * bb q a) - … -/ ring
lemma tSe (m:bm p<3) (n:bm q<3):∫x,cb p x*cb q x=tS p q:=by
  have a:=cbt P
  --> a : Trial (cb p)
  have b:=cbt Q
  --> b : Trial (cb q)
  have A:=add_pos P Q
  --> A : 0 < ba p + ba q
  have O:∫z,exp (-ba p*(z-bz p)^2)*exp (-ba q*(z-bz q)^2)=qm_overlap (ba p) (bz p) 0 (ba q) (bz q) 0:=by
    have e z:exp (-ba p*(z-bz p)^2)*exp (-ba q*(z-bz q)^2)=exp (-(ba p*ba q/(ba p+ba q))*(bz p-bz q)^2)*exp (-(ba p+ba q)*(z-pc p q)^2):=by
      simp only [←exp_add,pc];congr 1;field_simp;/-> ⊢ (-(ba p * (z - bz p) ^ 2) + -(ba q * (z - bz q) ^ 2)) * (ba p + ba q) = -(ba p * ba q * (bz p - bz q) ^ 2) + -(z * (ba p + ba q) - (ba p * bz p + ba q * bz q)) ^ 2 -/ ring
    simp only [e];rw [integral_const_mul,integral_sub_right_eq_self (fun z=>exp (-(ba p+ba q)*z^2)),integral_gaussian]
    --> ⊢ rexp (-(ba p * ba q / (ba p + ba q)) * (bz p - bz q) ^ 2) * √(π / (ba p + ba q)) = …
    simp only [qm_overlap,qm_product];rw [qm_expansion];simp
  have I (a c d:ℝ) (h:0< a):∫r in (0:ℝ)..2.2,r*(c+d*r^2)*(2.2^2-r^2)^2*pl p (r^2)*pl q (r^2)*exp (-a*r^2)=anti p q a c d:=by
    simp only [anti,←RMe a h,←intervalIntegral.integral_const_mul]
    --> ⊢ … = ∑ x ∈ range 5, ∑ x_1 ∈ range 5, ((∫ (x_2 : ℝ) in 0..2.2, bd p x * bd q x_1 * c * (x_2 * (x_2 ^ 2) ^ (x + x_1) * rexp (-a * x_2 ^ 2))) + ∫ (x_2 : ℝ) in 0..2.2, bd p x * bd q x_1 * d * (x_2 * (x_2 ^ 2) ^ (x + x_1 + 1) * rexp (-a * x_2 ^ 2)))
    simp (disch:=intros;ii) only [←intervalIntegral.integral_add,←intervalIntegral.integral_finsetSum]
    --> ⊢ … = ∫ (x : ℝ) in 0..2.2, ∑ i ∈ range 5, ∑ i_1 ∈ range 5, (bd p i * bd q i_1 * c * (x * (x ^ 2) ^ (i + i_1) * rexp (-a * x ^ 2)) + bd p i * bd q i_1 * d * (x * (x ^ 2) ^ (i + i_1 + 1) * rexp (-a * x ^ 2)))
    congr 1;ext r;simp [sum_range_succ,pl,bd];/-> r : ℝ  ⊢ (long) -/ ring
  simp only [tS];rw [←O,←I _ _ _ A,←integral_mul_const,cylInt (by fun_prop)]
  --> ⊢ ∫ (z : ℝ), ∫ (p_1 : ℝ × ℝ) in Set.Ioi 0 ×ˢ Set.Ioo (-π) π, p_1.1 * (cb p (cyl p_1.2 z p_1.1) * cb q (cyl p_1.2 z p_1.1)) = ∫ (a : ℝ), rexp (-ba p * (a - bz p) ^ 2) * rexp (-ba q * (a - bz q) ^ 2) * ∫ (r : ℝ) in 0..2.2, r * ((if bm p = bm q ∧ bm p = 0 then 2 * π else 0) + (if bm p = bm q ∧ 0 < bm p then π else 0) * r ^ 2) * (2.2 ^ 2 - r ^ 2) ^ 2 * pl p (r ^ 2) * pl q (r ^ 2) * rexp (-(ba p + ba q) * r ^ 2)
  congr 1;ext z
  --> z : ℝ  ⊢ … = rexp (-ba p * (z - bz p) ^ 2) * rexp (-ba q * (z - bz q) ^ 2) * …
  rw [annulus (a:=0) (b:=2.2) le_rfl (by norm_num) _ (fun y=>(exp (-ba p*(z-bz p)^2)*exp (-ba q*(z-bz q)^2))*((y.1*(2.2^2-y.1^2)^2*pl p (y.1^2)*pl q (y.1^2)*(if bm p=0 then 1 else y.1)*(if bm q=0 then 1 else y.1)*exp (-(ba p+ba q)*y.1^2))*(tg (bm p) y.2*tg (bm q) y.2))) (by split_ifs <;> fun_prop) (fun y _=>by
    --> y : ℝ × ℝ;  x✝ : y ∈ Set.Ioi 0 ×ˢ Set.Ioo (-π) π
    --> ⊢ y.1 * (cb p (cyl y.2 z y.1) * cb q (cyl y.2 z y.1)) = if 0 ^ 2 ≤ y.1 ^ 2 ∧ y.1 ^ 2 < 2.2 ^ 2 then … * (((y.1 * (2.2 ^ 2 - y.1 ^ 2) ^ 2 * pl p (y.1 ^ 2) * pl q (y.1 ^ 2) * if bm p = 0 then 1 else y.1) * if bm q = 0 then 1 else y.1) * rexp (-(ba p + ba q) * y.1 ^ 2) * (tg (bm p) y.2 * tg (bm q) y.2)) else 0
    simp only [cb,ins,ssc,bbc m,bbc n,zero_pow two_ne_zero,sq_nonneg,true_and,neg_add,add_mul,exp_add];split_ifs <;> ring)]
  --> ⊢ ∫ (r : ℝ) in 0..2.2, ∫ (t : ℝ) in -π..π, … * ((((r, t).1 * (2.2 ^ 2 - (r, t).1 ^ 2) ^ 2 * pl p ((r, t).1 ^ 2) * pl q ((r, t).1 ^ 2) * if bm p = 0 then 1 else (r, t).1) * if bm q = 0 then 1 else (r, t).1) * rexp (-(ba p + ba q) * (r, t).1 ^ 2) * (tg (bm p) (r, t).2 * tg (bm q) (r, t).2)) = rexp (-ba p * (z - bz p) ^ 2) * rexp (-ba q * (z - bz q) ^ 2) * …
  simp only [intervalIntegral.integral_const_mul,tgo m n]
  --> ⊢ (… * ∫ (x : ℝ) in 0..2.2, ((x * (2.2 ^ 2 - x ^ 2) ^ 2 * pl p (x ^ 2) * pl q (x ^ 2) * if bm p = 0 then 1 else x) * if bm q = 0 then 1 else x) * rexp (-(ba p + ba q) * x ^ 2) * if bm p = bm q then tn (bm p) else 0) = …
  congr 2;ext r
  --> r : ℝ
  --> ⊢ (((r * (2.2 ^ 2 - r ^ 2) ^ 2 * pl p (r ^ 2) * pl q (r ^ 2) * if bm p = 0 then 1 else r) * if bm q = 0 then 1 else r) * rexp (-(ba p + ba q) * r ^ 2) * …) = …
  generalize bm p=i at *;generalize bm q=j at *
  --> i : ℕ;  m : i < 3;  j : ℕ;  n : j < 3
  --> ⊢ (((… * if i = 0 then 1 else r) * if j = 0 then 1 else r) * rexp (-(ba p + ba q) * r ^ 2) * if i = j then tn i else 0) = r * ((if i = j ∧ i = 0 then 2 * π else 0) + (if i = j ∧ 0 < i then π else 0) * r ^ 2) * (2.2 ^ 2 - r ^ 2) ^ 2 * pl p (r ^ 2) * pl q (r ^ 2) * rexp (-(ba p + ba q) * r ^ 2)
  interval_cases i <;> interval_cases j <;> norm_num [tn] <;> ring
end
end

-- Module V
section
section
open Real Finset QM Numerics
set_option maxHeartbeats 1000000
lemma cut1 {f g:Space→ ℝ} (F:Trial f) (G:Trial g) (e:∀x,f x=ins x*g x):form₁ vn f f+8.2*(∫x,f x*f x)≤ form₁ (fun x=>vn x+8.2) g g:=by
  unfold form₁;rw [←integral_const_mul,←integral_add (by fun_prop) (by fun_prop)]
  --> ⊢ ∫ (a : Space), ∑ k, pd (unit k) f a * pd (unit k) f a / 2 + vn a * (f a * f a) + 8.2 * (f a * f a) ≤ ∫ (x : Space), ∑ k, pd (unit k) g x * pd (unit k) g x / 2 + (fun x => vn x + 8.2) x * (g x * g x)
  have c:Continuous ss:=by unfold ss;/-> ⊢ Continuous fun x => x.ofLp 0 ^ 2 + x.ofLp 1 ^ 2 -/ fun_prop
  have cv:Convex ℝ {x:Space|ss x<2.2^2}:=by
    have k (i:Fin 3):ConvexOn ℝ Set.univ fun x:Space=>x i^2:=(Even.convexOn_pow (𝕜:=ℝ) even_two).comp_linearMap (EuclideanSpace.projₗ i)
    simpa [ss] using ((k 0).add (k 1)).convex_lt (2.2^2)
  refine integral_mono_ae (by fun_prop) (by fun_prop) ?_
  --> ⊢ (fun a => …) ≤ᵐ[volume] fun x => …
  filter_upwards [measure_eq_zero_iff_ae_notMem.1 (cv.addHaar_frontier volume)] with x hx
  --> x : Space;  hx : x ∉ frontier {x | ss x < 2.2 ^ 2}
  --> ⊢ ∑ k, pd (unit k) f x * pd (unit k) f x / 2 + vn x * (f x * f x) + 8.2 * (f x * f x) ≤ … + (vn x + 8.2) * (g x * g x)
  have op:IsOpen {x:Space|ss x<2.2^2}:=isOpen_lt c continuous_const
  by_cases h:ss x<2.2^2
  --> h : ss x < 2.2 ^ 2
  · have k:f=ᶠ[nhds x]g:=by filter_upwards [op.mem_nhds h] with y (hy:ss y<_);/-> y : Space;  hy : ss y < 2.2 ^ 2  ⊢ f y = g y -/ simp [e,ins,hy]
    simp only [pd,k.fderiv_eq,k.eq_of_nhds];/-> ⊢ ∑ x_1, (fderiv ℝ g x) (unit x_1) * (fderiv ℝ g x) (unit x_1) / 2 + vn x * (g x * g x) + 8.2 * (g x * g x) ≤ ∑ k, (fderiv ℝ g x) (unit k) * (fderiv ℝ g x) (unit k) / 2 + (vn x + 8.2) * (g x * g x) -/ linarith
  --> h : ¬ss x < 2.2 ^ 2
  · have n:x∉closure {x:Space|ss x<2.2^2}:=fun k=>hx ⟨k,fun l=>h (interior_subset (s:={x:Space|ss x<2.2^2}) l)⟩
    have k:f=ᶠ[nhds x]fun _=>0:=by
      filter_upwards [isClosed_closure.isOpen_compl.mem_nhds n] with y hy
      --> y : Space;  hy : y ∈ (closure {x | ss x < 2.2 ^ 2})ᶜ  ⊢ f y = 0
      rw [e,show ins y=0 from if_neg fun l=>hy (subset_closure l),zero_mul]
    --> k : f =ᶠ[nhds x] fun x => 0
    have:0≤ vn x+8.2:=by rw [vn,nucs];have:=far x 2.2 (by norm_num) fun a=>by linarith [sq_nonneg (x 2-nP a)]
                         --> this : ∑ a ∈ range 5, nZ a * (1 / ‖x - ax (nP a)‖) ≤ 18 * (1 / 2.2)
                         --> ⊢ 0 ≤ -∑ a ∈ range 5, nZ a * (1 / ‖x - ax (nP a)‖) + 8.2
                         generalize (∑a∈range 5,_:ℝ)=t at this ⊢
                         --> t : ℝ;  this : t ≤ 18 * (1 / 2.2)  ⊢ 0 ≤ -t + 8.2
                         norm_num at this ⊢;/-> this : t ≤ 90 / 11  ⊢ t ≤ 41 / 5 -/ linarith
    simp only [pd,k.fderiv_eq,k.eq_of_nhds,←sq];simp;/-> ⊢ 0 ≤ ∑ x_1, (fderiv ℝ g x) (unit x_1) ^ 2 / 2 + (vn x + 8.2) * g x ^ 2 -/ positivity
noncomputable def JJ (f g:Space→ ℝ):ℝ:=∫x,∫y,f x*g y/‖x-y‖
lemma cut2 {f g u v:Space→ ℝ} (F:Trial f) (G:Trial g) (U:Trial u) (V:Trial v) (e:∀x,f x=ins x*u x) (k:∀x,g x=ins x*v x):
 JJ (f*f) (g*g)+JJ (g*g) (f*f)-JJ (f*g) (g*f)≤ JJ (u*u) (v*v)+JJ (v*v) (u*u)-JJ (u*v) (v*u):=by
  let K (a b c d:Space→ ℝ) (z:Space×Space):=a z.1*b z.1*(c z.2*d z.2)/‖z.1-z.2‖
  have i {a b c d} (A:Trial a) (B:Trial b) (C:Trial c) (D:Trial d):Integrable (K a b c d) (volume.prod volume):=
    (HermiteGaussian.integrable_pair (K:=fun x=>1/‖x‖) (ρ:=fun x=>a x*b x) (σ:=fun x=>c x*d x) (by fun_prop) (by fun_prop) (by fun_prop)).congr (.of_forall fun z=>by simp only [K];/-> a b c d : Space → ℝ;  A : Trial a;  B : Trial b;  C : Trial c;  D : Trial d;  z : Space × Space  ⊢ 1 / ‖z.1 - z.2‖ * (a z.1 * b z.1 * (c z.2 * d z.2)) = a z.1 * b z.1 * (c z.2 * d z.2) / ‖z.1 - z.2‖ -/ ring)
  have I {a b} (A:Trial a) (B:Trial b):=((i A A B B).add (i B B A A)).sub (i A B B A)
  --> I : ∀ {a b : Space → ℝ}, Trial a → Trial b → Integrable (K a a b b + K b b a a - K a b b a) (volume.prod volume)
  have E {a b} (A:Trial a) (B:Trial b):JJ (a*a) (b*b)+JJ (b*b) (a*a)-JJ (a*b) (b*a)=∫z,(K a a b b+K b b a a-K a b b a) z ∂volume.prod volume:=by
    rw [integral_sub' ((i A A B B).add (i B B A A)) (i A B B A),integral_add' (i A A B B) (i B B A A),integral_prod _ (i A A B B),integral_prod _ (i B B A A),integral_prod _ (i A B B A)];/-> ⊢ … = ((∫ (x : Space) (y : Space), K a a b b (x, y)) + ∫ (x : Space) (y : Space), K b b a a (x, y)) - ∫ (x : Space) (y : Space), K a b b a (x, y) -/ rfl
  rw [E F G,E U V];refine integral_mono (I F G) (I U V) fun z=>?_
  --> z : Space × Space  ⊢ (K f f g g + K g g f f - K f g g f) z ≤ (K u u v v + K v v u u - K u v v u) z
  simp only [Pi.add_apply,Pi.sub_apply,K,←add_div,←sub_div];apply div_le_div_of_nonneg_right _ (norm_nonneg _)
  --> ⊢ f z.1 * f z.1 * (g z.2 * g z.2) + g z.1 * g z.1 * (f z.2 * f z.2) - f z.1 * g z.1 * (g z.2 * f z.2) ≤ u z.1 * u z.1 * (v z.2 * v z.2) + v z.1 * v z.1 * (u z.2 * u z.2) - u z.1 * v z.1 * (v z.2 * u z.2)
  simp only [e,k,ins];split_ifs <;> linarith [sq_nonneg (u z.1*v z.2-v z.1*u z.2),sq_nonneg (u z.1*v z.2),sq_nonneg (v z.1*u z.2)]
lemma rmul {f g:Space→ℝ} (a:Trial f) (b:Trial g):Rapid fun x=>f x*g x:=by fun_prop
lemma upper (H:UN.Facts):Regular ((molecule 18 9 nuclei).confine region)∧quantity≤ upE:=by
  have P p h:=(H.1 p h).1
  --> P : ∀ p < nb, 0 < ba p
  have O:Orbitals 9 (combine nb cb gU):=orbitals_of_gramSchmidt (fun p h=>cbt (P p h)) tS co gW (fun p h q k=>tSe (P p h) (P q k) (H.1 p h).2 (H.1 q k).2) (fun j _ i _=>by rw [gW];try simp only [Finset.sum_range]) (fun i p=>by rw [gU];try simp only [Finset.sum_range]) H.2.1
  set f:=combine nb cb gU with hf
  let g:=combine nb bb gU
  have B p h:=bbt (P p h)
  --> B : ∀ p < nb, Trial (bb p)
  have G i:Trial (g i):=Trial.sum _ fun p h=>by have:=B p (mem_range.1 h);/-> i p : ℕ;  h : p ∈ range nb;  this : Trial (bb p)  ⊢ Trial fun x => gU i p * bb p x -/ fun_prop
  have e i x:f i x=ins x*g i x:=by simp only [hf,g,combine,cb,mul_sum,mul_left_comm]
  obtain ⟨T,Pa,N⟩:=occupy_spec (N:=18) O O rfl
  --> T : Trial (occupy 18 9 f f);  Pa : Pauli 9 (occupy 18 9 f f)
  --> N : ∫ (x : Config 18), occupy 18 9 f f x ^ 2 = 1
  have A:Admits ((molecule 18 9 nuclei).confine region).Allowed (occupy 18 9 f f):=admits_confined T Pa fun x h i=>by
    --> x : Config 18;  h : occupy 18 9 f f x ≠ 0;  i : Fin 18  ⊢ x i ∈ region
    by_contra n;apply h
    --> n : x i ∉ region  ⊢ occupy 18 9 f f x = 0
    have z:ins (x i)=0:=if_neg n
    rw [occupy,slater,Matrix.det_eq_zero_of_row_eq_zero i,zero_div]
    --> ⊢ ∀ (j : Fin 18), Matrix.of (fun i k => sameSpin 9 i k * (if ↑k < 9 then f ↑k else f (↑k - 9)) (x i)) i j = 0
    intro j;simp only [Matrix.of_apply];/-> j : Fin 18  ⊢ sameSpin 9 i j * (if ↑j < 9 then f ↑j else f (↑j - 9)) (x i) = 0 -/ split_ifs <;> simp [e,z]
  have R:Regular ((molecule 18 9 nuclei).confine region):=(regular_molecule 18 9 nuclei).restrict A (by rw [N];simp) fun t f g _ _ a b x h=>by
    --> O : Orbitals 9 f✝;  hf : f✝ = combine nb cb gU;  G : ∀ (i : ℕ), Trial (g✝ i)
    --> e : ∀ (i : ℕ) (x : Space), f✝ i x = ins x * g✝ i x;  T : Trial (occupy 18 9 f✝ f✝)
    --> Pa : Pauli 9 (occupy 18 9 f✝ f✝);  N : ∫ (x : Config 18), occupy 18 9 f✝ f✝ x ^ 2 = 1
    --> A : Admits ((molecule 18 9 nuclei).confine region).Allowed (occupy 18 9 f✝ f✝);  t : ℝ
    --> f g : Config 18 → ℝ;  x✝¹ : Test f;  x✝ : Test g
    --> a : ∀ (x : Fin 18 → Space), f x ≠ 0 → ∀ (i : Fin 18), x i ∈ region
    --> b : ∀ (x : Fin 18 → Space), g x ≠ 0 → ∀ (i : Fin 18), x i ∈ region;  x : Fin 18 → Space
    --> h : (fun x => t * f x + g x) x ≠ 0  ⊢ ∀ (i : Fin 18), x i ∈ region
    by_cases k:f x=0
    --> k : f x = 0
    · exact b x (by simpa [k] using h)
    --> k : ¬f x = 0
    · exact a x k
  refine ⟨R,R.groundEnergy_le A (by rw [N];simp) ?_⟩
  --> ⊢ ….energy (occupy 18 9 f f) ≤ upE * ∫ (x : Config 18), occupy 18 9 f f x ^ 2
  have E:Elements (form (molecule 18 9 nuclei)) (nuclearRepulsion nuclei) (form₁ vn) JJ:=elements_molecule 18 9 nuclei
  change (molecule 18 9 nuclei).energy _≤ _
  --> ⊢ (molecule 18 9 nuclei).energy (occupy 18 9 f f) ≤ upE * ∫ (x : Config 18), occupy 18 9 f f x ^ 2
  rw [N,←form_self,E.single O O rfl,nuce,upE]
  have M i j k l:JJ (g i*g j) (g k*g l)=mo i j k l:=by
    rw [E.two_combine B,mo];simp only [mh,mul_sum]
    --> ⊢ ∑ p ∈ range nb, ∑ q ∈ range nb, ∑ r ∈ range nb, ∑ s ∈ range nb, gU i p * gU j q * JJ (bb p * bb q) (bb r * bb s) * (gU k r * gU l s) = ∑ x ∈ range nb, ∑ x_1 ∈ range nb, ∑ x_2 ∈ range nb, ∑ i_1 ∈ range nb, gU i x * gU j x_1 * (gU k x_2 * (gU l i_1 * ET (min x x_1) (max x x_1) (min x_2 i_1) (max x_2 i_1)))
    refine sum_congr rfl fun p a=>sum_congr rfl fun q b=>sum_congr rfl fun r c=>sum_congr rfl fun s d=>?_
    --> p : ℕ;  a : p ∈ range nb;  q : ℕ;  b : q ∈ range nb;  r : ℕ;  c : r ∈ range nb;  s : ℕ
    --> d : s ∈ range nb
    --> ⊢ … = gU i p * gU j q * (gU k r * (gU l s * ET (min p q) (max p q) (min r s) (max r s)))
    rw [mem_range] at a b c d
    --> a : p < nb;  b : q < nb;  c : r < nb;  d : s < nb
    have m p q x:bb (min p q) x*bb (max p q) x=bb p x*bb q x:=by rcases le_total p q with h|h <;> simp [h,mul_comm]
    have t p q r s (a:p≤ q) (b:r≤ s) (c:q< nb) (d:s< nb):ET p q r s=JJ (fun x=>bb p x*bb q x) (fun x=>bb r x*bb s x):=by
      have hp:=P p (by omega)
      --> hp : 0 < ba p
      have hr:=P r (by omega)
      --> hr : 0 < ba r
      unfold ET;split_ifs with h
      --> h : p ≤ r  ⊢ ER p q r s = JJ (fun x => bb p x * bb q x) fun x => bb r x * bb s x
      · rw [ER,if_pos (by omega),←erie hp (P q c) hr (P s d)];/-> ⊢ ∫ (x : Space) (y : Space), bb p x * bb q x * (bb r y * bb s y) / ‖x - y‖ = … -/ rfl
      --> h : ¬p ≤ r  ⊢ ER r s p q = JJ (fun x => bb p x * bb q x) fun x => bb r x * bb s x
      · rw [ER,if_pos (by omega),←erie hr (P s d) hp (P q c)]
        --> ⊢ ∫ (x : Space) (y : Space), bb r x * bb s x * (bb p y * bb q y) / ‖x - y‖ = …
        have:=bbt hp;have:=bbt hr;have:=B q c;have:=B s d
        --> this✝² : Trial (bb p);  this✝¹ : Trial (bb r);  this✝ : Trial (bb q);  this : Trial (bb s)
        exact (posKernel_coulomb (u:=fun f:{f:Space→ℝ//Rapid f}=>f.1) (·.2)).symm ⟨fun x=>bb r x*bb s x,rmul (bbt hr) (B s d)⟩ ⟨fun x=>bb p x*bb q x,rmul (bbt hp) (B q c)⟩
    rw [t _ _ _ _ min_le_max min_le_max (by omega) (by omega)]
    --> ⊢ … = gU i p * gU j q * (gU k r * (gU l s * JJ (fun x => bb (min p q) x * bb (max p q) x) fun x => bb (min r s) x * bb (max r s) x))
    simp only [m,Pi.mul_def];/-> ⊢ (gU i p * gU j q * JJ (fun i => bb p i * bb q i) fun i => bb r i * bb s i) * (gU k r * gU l s) = gU i p * gU j q * (gU k r * (gU l s * JJ (fun i => bb p i * bb q i) fun i => bb r i * bb s i)) -/ ring
  have h1:∑i∈range 9,form₁ vn (f i) (f i)≤ ∑i∈range 9,(∑p∈range nb,∑q∈range nb,gU i p*hh p q*gU i q-8.2):=sum_le_sum fun i h=>by
    --> i : ℕ;  h : i ∈ range 9
    --> ⊢ form₁ vn (f i) (f i) ≤ ∑ p ∈ range nb, ∑ q ∈ range nb, gU i p * hh p q * gU i q - 8.2
    rw [mem_range] at h
    --> h : i < 9
    have:=cut1 (O.trial i h) (G i) (e i)
    --> this : form₁ vn (f i) (f i) + 8.2 * ∫ (x : Space), f i x * f i x ≤ form₁ (fun x => vn x + 8.2) (g i) (g i)
    rw [O.overlap i h i h,if_pos rfl,mul_one] at this
    --> this : form₁ vn (f i) (f i) + 8.2 ≤ form₁ (fun x => vn x + 8.2) (g i) (g i)
    refine le_sub_iff_add_le.2 (this.trans_eq ((form₁_sum_sum (by fun_prop) _ _ _ _ (fun p h=>B p (mem_range.1 h)) (fun p h=>B p (mem_range.1 h))).trans ?_))
    --> ⊢ ∑ i_1 ∈ range nb, ∑ j ∈ range nb, gU i i_1 * form₁ (fun x => vn x + 8.2) (bb i_1) (bb j) * gU i j = …
    exact sum_congr rfl fun p a=>sum_congr rfl fun q b=>by rw [hhe (P p (mem_range.1 a)) (P q (mem_range.1 b))]
  have h2:=sum_le_sum fun i a=>sum_le_sum fun j b=>cut2 (O.trial i (mem_range.1 a)) (O.trial j (mem_range.1 b)) (G i) (G j) (e i) (e j)
  --> h2 : ∑ i ∈ range 9, ∑ i_1 ∈ range 9, (JJ (f i * f i) (f i_1 * f i_1) + JJ (f i_1 * f i_1) (f i * f i) - JJ (f i * f i_1) (f i_1 * f i)) ≤ ∑ i ∈ range 9, ∑ i_1 ∈ range 9, (JJ (g i * g i) (g i_1 * g i_1) + JJ (g i_1 * g i_1) (g i * g i) - JJ (g i * g i_1) (g i_1 * g i))
  --> ⊢ (long)
  simp only [M,two_mul,sum_sub_distrib,sum_add_distrib] at h1 h2 ⊢
  --> h1 : ∑ i ∈ range 9, form₁ vn (f i) (f i) ≤ ∑ x ∈ range 9, ∑ p ∈ range nb, ∑ q ∈ range nb, gU x p * hh p q * gU x q - ∑ x ∈ range 9, 8.2
  --> h2 : ∑ x ∈ range 9, ∑ x_1 ∈ range 9, JJ (f x * f x) (f x_1 * f x_1) + ∑ x ∈ range 9, ∑ x_1 ∈ range 9, JJ (f x_1 * f x_1) (f x * f x) - ∑ x ∈ range 9, ∑ x_1 ∈ range 9, JJ (f x * f x_1) (f x_1 * f x) ≤ ∑ x ∈ range 9, ∑ x_1 ∈ range 9, mo x x x_1 x_1 + ∑ x ∈ range 9, ∑ x_1 ∈ range 9, mo x_1 x_1 x x - ∑ x ∈ range 9, ∑ x_1 ∈ range 9, mo x x_1 x_1 x
  --> ⊢ (long)
  have s (F:ℕ→ ℕ→ ℝ):=sum_comm (s:=range 9) (t:=range 9) (f:=F)
  --> s : ∀ (F : ℕ → ℕ → ℝ), ∑ x ∈ range 9, ∑ y ∈ range 9, F x y = ∑ y ∈ range 9, ∑ x ∈ range 9, F x y
  --> ⊢ (long)
  linarith [s fun i j=>mo i i j j,s fun i j=>JJ (f i*f i) (f j*f j)]
end
end

-- Module Main
def Main.Facts : Prop :=
  ((-(97.37607 : ℝ)) < ((Numerics.«lowE»))) ∧
  (((Numerics.«upE»)) < (-(84.7436 : ℝ))) ∧
  True
theorem Facts.LN (h : _root_.Facts) : LN.Facts :=
  ⟨h.1, h.2.1, h.2.2.1, h.2.2.2.1, h.2.2.2.2.1, h.2.2.2.2.2.1, h.2.2.2.2.2.2.1, trivial⟩
theorem Facts.UN (h : _root_.Facts) : UN.Facts :=
  ⟨h.2.2.2.2.2.2.2.1, h.2.2.2.2.2.2.2.2.1, trivial⟩
theorem Facts.Main (h : _root_.Facts) : Main.Facts :=
  ⟨h.2.2.2.2.2.2.2.2.2.1, h.2.2.2.2.2.2.2.2.2.2.1, trivial⟩
section
theorem main : Facts → Claim (-97.37607) ∧ ¬Claim (-84.7436) := fun h => by
  --> ⊢ Claim (-97.37607) ∧ ¬Claim (-84.7436)
  obtain ⟨R,u⟩:=upper h.UN
  --> R : QM.Regular ((molecule 18 9 nuclei).confine region);  u : quantity ≤ Numerics.upE
  obtain ⟨a,b,-⟩:=h.Main
  --> a : -97.37607 < Numerics.lowE;  b : Numerics.upE < -84.7436
  exact ⟨le_trans a.le (R.le_groundEnergy_iff_states.2 (lower h.LN)),not_le.2 (u.trans_lt b)⟩
end
```
